# BNH₅⁺ with bosons: bounds proved in Lean

## Problem

I want rigorous lower and upper bounds on the lowest energy, in hartree, that the following system would have if its 16 electrons were spinless bosons of the same mass and charge: the ion BNH₅⁺ (SMILES B[NH3+]). The lowest energy is the infimum of the spectrum, whether or not the particles stay together. The nuclei are fixed. The Hamiltonian is the nonrelativistic Coulomb one for point charges, with no other interaction. Energies include the repulsion of the fixed nuclei. The Lean file below gives their positions in bohr, and the masses in electron masses.

## Result

The exact value is between -172.3346 and -135.53763. The bounds differ by 21% of the size of the lower one.

## The claim in Lean 4

```lean
import Mathlib

open MeasureTheory

abbrev Space := EuclideanSpace ℝ (Fin 3)

/-- `N` quantum particles: their masses, their potential energy, and a condition on their wave function. -/
structure Particles (N : ℕ) where
  mass : Fin N → ℝ
  potential : (Fin N → Space) → ℝ
  Allowed : ((Fin N → Space) → ℝ) → Prop

def Particles.IsState {N : ℕ} (S : Particles N) (ψ : (Fin N → Space) → ℝ) : Prop :=
  ContDiff ℝ (⊤ : ℕ∞) ψ ∧ HasCompactSupport ψ ∧ S.Allowed ψ ∧ ∫ x, ψ x ^ 2 = 1

noncomputable def kinetic {N : ℕ} (mass : Fin N → ℝ) (ψ : (Fin N → Space) → ℝ)
    (x : Fin N → Space) : ℝ :=
  ∑ i, ∑ k, fderiv ℝ ψ x (Pi.single i (EuclideanSpace.single k 1)) ^ 2 / (2 * mass i)

noncomputable def Particles.energy {N : ℕ} (S : Particles N) (ψ : (Fin N → Space) → ℝ) : ℝ :=
  ∫ x, (kinetic S.mass ψ x + S.potential x * ψ x ^ 2)

noncomputable def Particles.groundEnergy {N : ℕ} (S : Particles N) : ℝ :=
  sInf (S.energy '' {ψ | S.IsState ψ})

/-- The Pauli principle for electrons, of which the first `up` have spin up and the rest spin down. -/
def Pauli {N : ℕ} (up : ℕ) (ψ : (Fin N → Space) → ℝ) : Prop :=
  ∀ i j : Fin N, i ≠ j → (i.val < up ↔ j.val < up) → ∀ x, ψ (x ∘ Equiv.swap i j) = -ψ x

/-- The Coulomb energy of electrons at `x`, among nuclei given as (charge, position). -/
noncomputable def coulomb {N : ℕ} (nuclei : List (ℝ × Space)) (x : Fin N → Space) : ℝ :=
  ∑ i, ((∑ j ∈ Finset.Iio i, 1 / ‖x i - x j‖) - (nuclei.map fun n => n.1 / ‖x i - n.2‖).sum)

/-- The Coulomb repulsion of the nuclei, with each pair counted once. -/
noncomputable def nuclearRepulsion : List (ℝ × Space) → ℝ
  | [] => 0
  | n :: rest => (rest.map fun m => n.1 * m.1 / ‖n.2 - m.2‖).sum + nuclearRepulsion rest

/-- `N` electrons, `up` of them with spin up, among fixed nuclei. -/
noncomputable def molecule (N up : ℕ) (nuclei : List (ℝ × Space)) : Particles N where
  mass _ := 1
  potential x := coulomb nuclei x + nuclearRepulsion nuclei
  Allowed := Pauli up

/-- The same particles, with a further condition on their wave function. -/
def Particles.restrict {N : ℕ} (S : Particles N) (P : ((Fin N → Space) → ℝ) → Prop) : Particles N :=
  { S with Allowed := fun ψ => S.Allowed ψ ∧ P ψ }

/-- The same particles, with `V` added to their potential energy. -/
def Particles.perturb {N : ℕ} (S : Particles N) (V : (Fin N → Space) → ℝ) : Particles N :=
  { S with potential := fun x => S.potential x + V x }

/-- The energy levels, by the min-max principle. They are counted from 0, with multiplicity. -/
noncomputable def Particles.level {N : ℕ} (S : Particles N) (k : ℕ) : ℝ :=
  sInf {E | ∃ ψ : Fin (k + 1) → (Fin N → Space) → ℝ, ∀ c : Fin (k + 1) → ℝ, ∑ a, c a ^ 2 = 1 →
    S.IsState (∑ a, c a • ψ a) ∧ S.energy (∑ a, c a • ψ a) ≤ E}

noncomputable def mean {N : ℕ} (f ψ : (Fin N → Space) → ℝ) : ℝ :=
  ∫ x, f x * ψ x ^ 2

/-- The value of `A` in the ground state, or its least value if there are several: the lower limit of
`A ψ` as the energy of `ψ` tends to the lowest. -/
noncomputable def Particles.groundValue {N : ℕ} (S : Particles N) (A : ((Fin N → Space) → ℝ) → ℝ) : ℝ :=
  sSup {a | ∃ ε > 0, ∀ ψ, S.IsState ψ → S.energy ψ ≤ S.groundEnergy + ε → a ≤ A ψ}

/-- Moving point charges, among any fixed nuclei. Particles with the same label are identical and have
the same spin projection. They are bosons if that label is in `bosons`, and otherwise fermions. -/
noncomputable def moving (N : ℕ) (mass charge : Fin N → ℝ) (label : Fin N → ℕ) (bosons : List ℕ)
    (fixed : List (ℝ × Space)) : Particles N where
  mass := mass
  potential x := (∑ i, ((∑ j ∈ Finset.Iio i, charge i * charge j / ‖x i - x j‖) +
    (fixed.map fun n => charge i * n.1 / ‖x i - n.2‖).sum)) + nuclearRepulsion fixed
  Allowed ψ := ∀ i j, i ≠ j → label i = label j →
    ∀ x, ψ (x ∘ Equiv.swap i j) = if label i ∈ bosons then ψ x else -ψ x

noncomputable def nuclei : List (ℝ × Space) :=
  [(5, !₂[0.013, 0.005, -1.743]), (7, !₂[0.009, 0.017, 1.194]), (1, !₂[-0.008, -2.036, -2.667]),
   (1, !₂[-0.01, 2.006, -2.747]), (1, !₂[1.305, -1.243, 1.932]), (1, !₂[-1.726, -0.625, 1.832]),
   (1, !₂[0.311, 1.756, 2.01])]

noncomputable def particles : Particles 16 :=
  moving 16
    (mass := ![1, 1, 1, 1, 1, 1, 1, 1, 1, 1, 1, 1, 1, 1, 1, 1])
    (charge := ![-1, -1, -1, -1, -1, -1, -1, -1, -1, -1, -1, -1, -1, -1, -1, -1])
    (label := ![0, 0, 0, 0, 0, 0, 0, 0, 0, 0, 0, 0, 0, 0, 0, 0])
    (bosons := [0]) (fixed := nuclei)

noncomputable def quantity : ℝ :=
  particles.groundEnergy

def Claim (bound : ℝ) : Prop :=
  bound ≤ quantity
```

## Numerical facts

These assertions were checked in ball arithmetic. The proof assumes them, as the proposition `Facts` about exact real numbers, with their definitions in the namespace `Numerics`. A body of `...` stands for an array in the certificate.

```python
bits = 96
def gs(i: Nat, j: Nat) -> Real: ...
def gc(i: Nat, j: Nat) -> Real: ...
def ze(i: Nat, j: Nat) -> Real: ...
def pc(i: Nat, j: Nat) -> Real: ...
def sv(i: Nat) -> Real: ...
def bs(i: Nat) -> Real: ...
def bp(i: Nat, j: Nat) -> Real: ...
def bc(i: Nat, j: Nat) -> Real: ...
def cn(i: Nat, j: Nat) -> Nat: ...
def ZZ(i: Nat) -> Nat: ...
def Q(i: Nat) -> Nat: ...
def ix(i: Nat, j: Nat) -> Nat: ...
def own(i: Nat, j: Nat, k: Nat) -> Nat: ...
def sh(i: Nat, j: Nat, k: Nat) -> Nat: ...
nq = 63288
far = 62757
assert ZZ(0) == 5 and ZZ(1) == 7 and ZZ(2) == 1 and ZZ(3) == 1 and ZZ(4) == 1 and ZZ(5) == 1 and ZZ(6) == 1 and ZZ(7) == 0 and ZZ(8) == 0 and ZZ(9) == 0 and ZZ(10) == 0 and cn(0,0) == 16778880 and cn(0,1) == 16777856 and cn(0,2) == 16554112 and cn(1,0) == 16778368 and cn(1,1) == 16779392 and cn(1,2) == 16930048 and cn(2,0) == 16776192 and cn(2,1) == 16516608 and cn(2,2) == 16435840 and cn(3,0) == 16775936 and cn(3,1) == 17033984 and cn(3,2) == 16425600 and cn(4,0) == 16944256 and cn(4,1) == 16618112 and cn(4,2) == 17024512 and cn(5,0) == 16556288 and cn(5,1) == 16697216 and cn(5,2) == 17011712 and cn(6,0) == 16817024 and cn(6,1) == 17001984 and cn(6,2) == 17034496
mu = -2.269
assert all(0<gs(a,k) for a in range(11) for k in range(12))
assert all(0<=pc(a,k) and 0<=ze(a,k) for a in range(11) for k in range(10))
assert 0<pc(7,0) and ze(7,0)==0
assert all(0<sv(s) for s in range(40))
assert all(0<bs(a) for a in range(58))
def KK(s: Real,q: Real) -> Real:
    return erf(sqrt(q)/sqrt(s))/sqrt(q) if 0.00000000123<q else 2/sqrt(pi*s)*boys(0,q/s)
def HH(s: Real,q: Real) -> Real:
    return exp(-q/s)/sqrt(pi*s)**3
def cp(a: Nat,k: Nat) -> Real:
    return (real(cn(a,k))-16777216)/128000
def cd(a: Nat,b: Nat) -> Real:
    return sum((cp(a,k)-cp(b,k))**2 for k in range(3))
en = sum(real(ZZ(b))*ZZ(a)/sqrt(cd(b,a)) for a in range(7) for b in range(a))
def bd(a: Nat,b: Nat) -> Real:
    return sum((bp(a,k)-bp(b,k))**2 for k in range(3))
@table(58,58)
def SS(a: Nat,b: Nat) -> Real:
    return HH(bs(a)+bs(b),bd(a,b))
@table(58,58)
def ww(a: Nat,b: Nat) -> Real:
    return bs(a)*bs(b)/(bs(a)+bs(b))
@table(58,58,3)
def wp(a: Nat,b: Nat,k: Nat) -> Real:
    return (bs(b)*bp(a,k)+bs(a)*bp(b,k))/(bs(a)+bs(b))
@table(16)
def nm(i: Nat) -> Real:
    return sum(bc(i,a)*bc(i,b)*SS(a,b) for a in range(58) for b in range(58))
assert all(0<nm(i) for i in range(16))
def co(i: Nat,a: Nat) -> Real:
    return bc(i,a)/sqrt(nm(i))
@table(16,58,58)
def mm(i: Nat,a: Nat,b: Nat) -> Real:
    return co(i,a)*co(i,b)*SS(a,b)
@table(58,58,58,58)
def GG(a: Nat,b: Nat,c: Nat,d: Nat) -> Real:
    return KK(ww(a,b)+ww(c,d),sum((wp(a,b,k)-wp(c,d,k))**2 for k in range(3)))
@table(16,58,58)
def JJ(j: Nat,a: Nat,b: Nat) -> Real:
    return sum(mm(j,c,d)*GG(a,b,c,d) for c in range(58) for d in range(58))
def ee(i: Nat,j: Nat) -> Real:
    return sum(mm(i,a,b)*JJ(j,a,b) for a in range(58) for b in range(58))
def ea(i: Nat,c: Nat) -> Real:
    return sum(mm(i,a,b)*KK(ww(a,b),sum((wp(a,b,k)-cp(c,k))**2 for k in range(3))) for a in range(58) for b in range(58))
def ek(i: Nat) -> Real:
    return sum(mm(i,a,b)*(3/(bs(a)+bs(b))-2*bd(a,b)/(bs(a)+bs(b))**2) for a in range(58) for b in range(58))
assert show(sum(ek(i) for i in range(16))+(sum(sum(0 if i==j else ee(i,j) for j in range(16))/2-sum(ZZ(c)*ea(i,c) for c in range(11)) for i in range(16))+en)) < -135.53763
DD = sum(gc(a,k)*gc(b,l)*KK(gs(a,k)+gs(b,l),cd(a,b)) for a in range(11) for k in range(12) for b in range(11) for l in range(12))
assert -172.3346 <= show(16*mu-DD/2+en)
@table(nq)
def rr(j: Nat) -> Real:
    return sqrt(Q(j))/128000
def fP(n: Nat,a: Nat,r: Real) -> Real:
    return sum(pc(a,k)*ze(a,k)**n*exp(-ze(a,k)*r) for k in range(10))
def fU(g: Real,s: Nat,a: Nat,r: Real) -> Real:
    return sum(g*gc(a,k)*KK(sv(s)+gs(a,k),r**2) if 0<g*gc(a,k) else 0 for k in range(12))
@table(11,nq,3)
def tP(a: Nat,j: Nat,n: Nat) -> Real:
    return fP(n,a,rr(j))
@table(40,11,nq)
def tU(s: Nat,a: Nat,j: Nat) -> Real:
    return fU(1,s,a,rr(j))
@table(40,11,nq)
def tV(s: Nat,a: Nat,j: Nat) -> Real:
    return fU(-1,s,a,rr(j))
@table(11,nq)
def tL(a: Nat,j: Nat) -> Real:
    return tP(a,j,1)/rr(j)
@table(11,nq)
def tM(a: Nat,j: Nat) -> Real:
    return tP(a,j,2)/2
@table(11,nq)
def tZ(a: Nat,j: Nat) -> Real:
    return ZZ(a)/rr(j)
@table(40)
def se(s: Nat) -> Real:
    return KK(sv(s)+sv(s),0)/2+mu
wf = -se(39)-sum(tV(39,a,far)+tZ(a,far) for a in range(11))
assert 0<rr(far) and rr(far)<125 and 0<=wf and sum(tM(a,far) for a in range(11))<=wf*pc(7,0)
assert all(abs(cp(a,k))<5 for a in range(11) for k in range(3))
def val(s: Nat,o: Nat,l: Real,w: Real,p: Real,q: Real,i: Nat,j: Nat) -> Real:
    p1 = p+tP(o,j,0)
    p2 = q+tP(o,i,0)
    w1 = w+tU(s,o,j)-tV(s,o,i)
    r = l-tM(o,i)+min(w1*p1,w1*p2)
    return tP(o,j,1)-ZZ(o)*p2+min(r*rr(i),r*rr(j))
def rad(d: Nat,s: Nat,o: Nat,l: Real,w: Real,p: Real,q: Real,i: Nat,j: Nat) -> Nat:
    return 0 if d==0 else 1 if 0<val(s,o,l,w,p,q,i,j) else 1 if i+1<j and rad(d-1,s,o,l,w,p,q,i,(i+j)//2)==1 and rad(d-1,s,o,l,w,p,q,(i+j)//2,j)==1 else 0
def find(d: Nat,q: Nat,i: Nat,j: Nat) -> Nat:
    return i if d==0 else find(d-1,q,(i+j)//2,j) if Q((i+j)//2)<=q else find(d-1,q,i,(i+j)//2)
def dl(x: Nat,h: Nat,c: Nat) -> Nat:
    return max(x-c,c-(x+h))**2
def dh(x: Nat,h: Nat,c: Nat) -> Nat:
    return max(x+h-c,c-x)**2
def ql(x: Nat,y: Nat,z: Nat,h: Nat,a: Nat) -> Nat:
    return dl(x,h,cn(a,0))+dl(y,h,cn(a,1))+dl(z,h,cn(a,2))
def qh(x: Nat,y: Nat,z: Nat,h: Nat,a: Nat) -> Nat:
    return dh(x,h,cn(a,0))+dh(y,h,cn(a,1))+dh(z,h,cn(a,2))
def cell(x: Nat,y: Nat,z: Nat,h: Nat,s: Nat,o: Nat) -> Nat:
    @table(11)
    def lo(a: Nat) -> Nat:
        return find(16,ql(x,y,z,h,a),0,nq)
    @table(11)
    def hi(a: Nat) -> Nat:
        return find(16,qh(x,y,z,h,a),0,nq)+1
    return rad(20,s,o,sum(0 if a==o else tL(a,hi(a))-tM(a,lo(a)) for a in range(11)),sum(0 if a==o else tU(s,a,hi(a))-tV(s,a,lo(a))-tZ(a,lo(a)) for a in range(11))-se(s),sum(0 if a==o else tP(a,hi(a),0) for a in range(11)),sum(0 if a==o else tP(a,lo(a),0) for a in range(11)),lo(o),hi(o)) if s<40 and o<11 and sum(0 if Q(lo(a))<=ql(x,y,z,h,a) and qh(x,y,z,h,a)<=Q(hi(a)) and (a==o or 0<Q(lo(a))) else 1 for a in range(11))==0 else 0
def pick(x: Nat,y: Nat,z: Nat,s: Nat) -> Nat:
    @table(11)
    def b(a: Nat) -> Nat:
        return find(16,ql(x,y,z,0,a),0,nq)
    @table(3)
    def u(t: Nat) -> Real:
        return sum(tU(s+t,a,b(a))-tV(s+t,a,b(a)) for a in range(11))-se(s+t)
    return s if max(u(1),u(2))<u(0) else s+1 if u(2)<u(1) else s+2
def leaf(x: Nat,y: Nat,z: Nat,h: Nat) -> Nat:
    i = ix(0,(x+h//2)//512)
    j = ix(1,(y+h//2)//512)
    k = ix(2,(z+h//2)//512)
    return cell(x,y,z,h,pick(x+h//2,y+h//2,z+h//2,min(37,sh(i,j,k)-1)) if h<=512 else sh(i,j,k),own(i,j,k))
def cube(d: Nat,x: Nat,y: Nat,z: Nat) -> Nat:
    return 0 if d==0 else 1 if leaf(x,y,z,2**d)==1 else 1 if all(cube(d-1,x+i%2*2**(d-1),y+i//2%2*2**(d-1),z+i//4*2**(d-1))==1 for i in range(8)) else 0
assert cube(25,0,0,0)==1
```

## Proof

Comments that start with `-->` or `/->` are Lean's own output: what is new in the first goal and its hypotheses before the next tactic, apart from very long entries. In them, … is a subterm that hasn't changed since that goal or hypothesis was last shown.

```lean
open MeasureTheory Real Filter Topology Numerics
open Finset (range)
set_option maxHeartbeats 1000000
noncomputable section
lemma KKe (s q) : KK s q=2/√(π*s)*boys 0 (q/s) := by
  unfold KK; split_ifs with h
  swap; /-> h : ¬123e-11 < q  ⊢ 2 / √(π * s) * boys 0 (q / s) = 2 / √(π * s) * boys 0 (q / s) -/ rfl
  --> h : 123e-11 < q  ⊢ erf (√q / √s) / √q = 2 / √(π * s) * boys 0 (q / s)
  have p : 0<q := by linarith
  rw [sqrt_mul pi_pos.le]
  --> ⊢ erf (√q / √s) / √q = 2 / (√π * √s) * boys 0 (q / s)
  rcases le_or_gt s 0 with k|k
  --> k : s ≤ 0
  · simp [sqrt_eq_zero_of_nonpos k,Numerics.erf]
  --> k : 0 < s
  have e : boys 0 (q/s)=∫ t in (0:ℝ)..1, exp (-(√q/√s*t)^2) := by
    simp [boys,mul_pow,div_pow,p.le,k.le]
  rw [e,intervalIntegral.integral_comp_mul_left (fun t => exp (-t^2)) (by positivity)]
  --> ⊢ erf (√q / √s) / √q = 2 / (√π * √s) * (√q / √s)⁻¹ • ∫ (x : ℝ) in √q / √s * 0..√q / √s * 1, rexp (-x ^ 2)
  simp only [Numerics.erf,mul_zero,mul_one,smul_eq_mul]; field_simp
section
variable {α β ι : Type} [MeasurableSpace α] [MeasurableSpace β] {μ : Measure α} {ν : Measure β} {f g : α → ℝ} {a b : ℝ}
def HI (μ : Measure α) (f : α → ℝ) (a : ℝ) := Integrable f μ ∧ ∫ x, f x ∂μ = a
lemma HI.ae (h : HI μ f a) (e : ∀ᵐ x ∂μ, f x = g x) (k : a=b) : HI μ g b := ⟨h.1.congr e, by rw [← integral_congr_ae e,h.2,k]⟩
lemma HI.eq (h : HI μ f a) (e : ∀ x, f x = g x) (k : a=b) : HI μ g b := h.ae (.of_forall e) k
lemma HI.mul (h : HI μ f a) (c : ℝ) : HI μ (fun x => c*f x) (c*a) := ⟨h.1.const_mul c, by rw [integral_const_mul,h.2]⟩
lemma HI.div (h : HI μ f a) (c : ℝ) : HI μ (fun x => f x/c) (a/c) := ⟨h.1.div_const c, by rw [integral_div,h.2]⟩
lemma HI.add (h : HI μ f a) (k : HI μ g b) : HI μ (fun x => f x+g x) (a+b) := ⟨h.1.add k.1, by rw [integral_add h.1 k.1,h.2,k.2]⟩
lemma HI.sub (h : HI μ f a) (k : HI μ g b) : HI μ (fun x => f x-g x) (a-b) := ⟨h.1.sub k.1, by rw [integral_sub h.1 k.1,h.2,k.2]⟩
lemma HI.sum (s : Finset ι) {f : ι → α → ℝ} {a : ι → ℝ} (h : ∀ i ∈ s, HI μ (f i) (a i)) : HI μ (fun x => ∑ i ∈ s, f i x) (∑ i ∈ s, a i) := …  -- left out, as it's much like another proof
lemma HI.le (h : HI μ f a) (k : HI μ g b) (e : ∀ᵐ x ∂μ, f x ≤ g x) : a ≤ b := h.2 ▸ k.2 ▸ integral_mono_ae h.1 k.1 e
lemma HI.of (h : ∫ x, f x ∂μ = a) (k : a ≠ 0) : HI μ f a := ⟨.of_integral_ne_zero (h ▸ k),h⟩
lemma HI.ton [SFinite μ] [SFinite ν] {f : α → β → ℝ} {g : β → ℝ} (k : HI ν g a) (m : Measurable fun p : α × β => f p.1 p.2)
    (h : ∀ᵐ y ∂ν, (∀ x, 0 ≤ f x y) ∧ HI μ (f · y) (g y)) : HI μ (fun x => ∫ y, f x y ∂ν) a := by
  have i : Integrable (Function.uncurry f) (μ.prod ν) := (integrable_prod_iff' m.aestronglyMeasurable).2
    ⟨h.mono fun y h => h.2.1, k.1.congr (h.mono fun y h => by simp only [Real.norm_of_nonneg (h.1 _)]; /-> y : β;  h : (∀ (x : α), 0 ≤ f x y) ∧ HI μ (fun x => f x y) (g y)  ⊢ g y = ∫ (x : α), f x y ∂μ -/ exact h.2.2.symm)⟩
  exact ⟨i.integral_prod_left, by rw [integral_integral_swap i, ← k.2]; /-> ⊢ ∫ (y : β), ∫ (x : α), f x y ∂μ ∂ν = ∫ (x : β), g x ∂ν -/ exact integral_congr_ae (h.mono fun y h => h.2.2)⟩
end
abbrev pos0 : Measure ℝ := volume.restrict (Set.Ioi 0)
lemma aepos : ∀ᵐ u ∂pos0, 0<u := ae_restrict_mem measurableSet_Ioi
def H (s : ℝ) (A x : Space) := exp (-‖A-x‖^2/s)/√(π*s)^3
def K (s : ℝ) (A x : Space) := KK s (‖A-x‖^2)
lemma Hs (s A x) : H s A x = H s x A := by simp only [H,norm_sub_rev]
lemma Ks (s A x) : K s A x = K s x A := by simp only [K,norm_sub_rev]
lemma H0 (s A x) : 0 ≤ H s A x := by unfold H; positivity
lemma n3 (x : Space) : ‖x‖^2 = x 0^2+x 1^2+x 2^2 := by simp [EuclideanSpace.norm_sq_eq,Fin.sum_univ_three]
def mid (s t : ℝ) (A B : Space) : Space := WithLp.toLp 2 fun k => (t*A k+s*B k)/(s+t)
section
variable {s t : ℝ}
lemma H1 (hs : 0<s) (A) : HI volume (H s A) 1 := by
  refine .of ?_ one_ne_zero
  --> ⊢ ∫ (x : Space), H s A x = 1
  unfold H
  --> ⊢ ∫ (x : Space), rexp (-‖A - x‖ ^ 2 / s) / √(π * s) ^ 3 = 1
  rw [integral_div,integral_sub_left_eq_self (fun x : Space => exp (-‖x‖^2/s))]
  --> ⊢ (∫ (x : Space), rexp (-‖x‖ ^ 2 / s) ∂volume) / √(π * s) ^ 3 = 1
  simp_rw [show ∀ q : ℝ, -q/s = -s⁻¹*q from fun q => by ring]
  --> ⊢ (∫ (x : Space), rexp (-s⁻¹ * ‖x‖ ^ 2) ∂volume) / √(π * s) ^ 3 = 1
  rw [GaussianFourier.integral_rexp_neg_mul_sq_norm (by positivity),div_eq_one_iff_eq (by positivity),sqrt_eq_rpow,← rpow_natCast,← rpow_mul (by positivity)]
  --> ⊢ (π / s⁻¹) ^ (↑(Module.finrank ℝ Space) / 2) = (π * s) ^ (1 / 2 * ↑3)
  norm_num
lemma Hm (hs : 0<s) (ht : 0<t) (A B x) : H s A x*H t B x = H (s+t) A B*H (s*t/(s+t)) (mid s t A B) x := by
  simp only [H,div_mul_div_comm,← exp_add,← mul_pow]
  --> ⊢ rexp (-‖A - x‖ ^ 2 / s + -‖B - x‖ ^ 2 / t) / (√(π * s) * √(π * t)) ^ 3 = rexp (-‖A - B‖ ^ 2 / (s + t) + -‖mid s t A B - x‖ ^ 2 / (s * t / (s + t))) / (√(π * (s + t)) * √(π * (s * t / (s + t)))) ^ 3
  congr 2
  --> ⊢ -‖A - x‖ ^ 2 / s + -‖B - x‖ ^ 2 / t = -‖A - B‖ ^ 2 / (s + t) + -‖mid s t A B - x‖ ^ 2 / (s * t / (s + t))
  · simp only [n3,mid,PiLp.sub_apply]; field_simp; ring
  --> ⊢ √(π * s) * √(π * t) = √(π * (s + t)) * √(π * (s * t / (s + t)))
  · rw [← sqrt_mul (by positivity),← sqrt_mul (by positivity)]; congr 1; /-> ⊢ π * s * (π * t) = π * (s + t) * (π * (s * t / (s + t))) -/ field_simp
lemma Hc (hs : 0<s) (ht : 0<t) (A B) : HI volume (fun x => H s A x*H t B x) (H (s+t) A B) :=
  ((H1 (by positivity) _).mul _).eq (fun x => (Hm hs ht A B x).symm) (mul_one _)
lemma subs (hs : 0 ≤ s) (A B) : ∫ u, π*H (s+u) A B ∂pos0 = 2/√π*∫ t in (fun u => (√(s+u))⁻¹) '' Set.Ioi 0, exp (-‖A-B‖^2*t^2) := by
  rw [integral_image_eq_integral_abs_deriv_smul (f' := fun u => -(1/(2*√(s+u)))/√(s+u)^2) measurableSet_Ioi,← integral_const_mul]
  --> ⊢ ∫ (u : ℝ), π * H (s + u) A B ∂pos0 = ∫ (a : ℝ) in Set.Ioi 0, 2 / √π * |-(1 / (2 * √(s + a))) / √(s + a) ^ 2| • rexp (-‖A - B‖ ^ 2 * (√(s + a))⁻¹ ^ 2)
  · refine integral_congr_ae (aepos.mono fun u hu => ?_)
    --> u : ℝ;  hu : 0 < u  ⊢ (fun u => π * H (s + u) A B) u = (fun a => …) u
    have p : 0<s+u := by positivity
    simp only [H,smul_eq_mul]
    --> ⊢ π * (rexp (-‖A - B‖ ^ 2 / (s + u)) / √(π * (s + u)) ^ 3) = 2 / √π * (|-(1 / (2 * √(s + u))) / √(s + u) ^ 2| * rexp (-‖A - B‖ ^ 2 * (√(s + u))⁻¹ ^ 2))
    rw [neg_div _ (1/_),abs_neg,abs_of_pos (by positivity),sqrt_mul pi_pos.le,show -‖A-B‖^2*(√(s+u))⁻¹^2 = -‖A-B‖^2/(s+u) by rw [inv_pow,sq_sqrt p.le]; /-> ⊢ -‖A - B‖ ^ 2 * (s + u)⁻¹ = -‖A - B‖ ^ 2 / (s + u) -/ rfl]
    --> ⊢ π * (rexp (-‖A - B‖ ^ 2 / (s + u)) / (√π * √(s + u)) ^ 3) = 2 / √π * (1 / (2 * √(s + u)) / √(s + u) ^ 2 * rexp (-‖A - B‖ ^ 2 / (s + u)))
    field_simp
    --> ⊢ π = √π ^ 2
    exact (sq_sqrt pi_pos.le).symm
  --> ⊢ ∀ x ∈ Set.Ioi 0, HasDerivWithinAt (fun u => (√(s + u))⁻¹) (-(1 / (2 * √(s + x))) / √(s + x) ^ 2) (Set.Ioi 0) x
  · intro u (hu : 0<u)
    --> u : ℝ;  hu : 0 < u
    --> ⊢ HasDerivWithinAt (fun u => (√(s + u))⁻¹) (-(1 / (2 * √(s + u))) / √(s + u) ^ 2) (Set.Ioi 0) u
    exact ((((hasDerivAt_id' u).const_add s).sqrt (by positivity)).inv (by positivity)).hasDerivWithinAt
  --> ⊢ Set.InjOn (fun u => (√(s + u))⁻¹) (Set.Ioi 0)
  · intro u (hu : 0<u) v (hv : 0<v) h
    --> u : ℝ;  hu : 0 < u;  v : ℝ;  hv : 0 < v;  h : (fun u => (√(s + u))⁻¹) u = (fun u => (√(s + u))⁻¹) v
    --> ⊢ u = v
    have := (sqrt_inj (by positivity) (by positivity)).1 (inv_injective h)
    --> this : s + u = s + v
    linarith
lemma Kp (hs : 0<s) (q) : 0<KK s q := by
  rw [KKe,boys]
  refine mul_pos (by positivity) (intervalIntegral.intervalIntegral_pos_of_pos (Continuous.intervalIntegrable (by fun_prop) _ _) (fun x => by simp [exp_pos]) one_pos)
lemma Ki (hs : 0<s) (A B) : HI pos0 (fun u => π*H (s+u) A B) (K s A B) := by
  refine .of ?_ (Kp hs _).ne'
  --> ⊢ ∫ (x : ℝ), π * H (s + x) A B ∂pos0 = K s A B
  have : (fun u => (√(s+u))⁻¹) '' Set.Ioi 0 = Set.Ioo 0 (√s)⁻¹ := by
    ext t; constructor
    --> t : ℝ  ⊢ t ∈ (fun u => (√(s + u))⁻¹) '' Set.Ioi 0 → t ∈ Set.Ioo 0 (√s)⁻¹
    · rintro ⟨u,(hu : 0<u),rfl⟩
      --> u : ℝ;  hu : 0 < u  ⊢ (fun u => (√(s + u))⁻¹) u ∈ Set.Ioo 0 (√s)⁻¹
      exact ⟨by positivity, inv_strictAnti₀ (by positivity) (sqrt_lt_sqrt hs.le (by linarith))⟩
    --> t : ℝ  ⊢ t ∈ Set.Ioo 0 (√s)⁻¹ → t ∈ (fun u => (√(s + u))⁻¹) '' Set.Ioi 0
    · rintro ⟨a,b⟩
      --> a : 0 < t;  b : t < (√s)⁻¹
      exact ⟨t⁻¹^2-s,sub_pos.2 (lt_sq_of_sqrt_lt (lt_inv_of_lt_inv₀ a b)),by simp [a.le]⟩
  rw [subs hs.le,this,← integral_Ioc_eq_integral_Ioo,← intervalIntegral.integral_of_le (by positivity)]
  --> ⊢ 2 / √π * ∫ (x : ℝ) in 0..(√s)⁻¹, rexp (-‖A - B‖ ^ 2 * x ^ 2) = K s A B
  have e : boys 0 (‖A-B‖^2/s) = ∫ t in (0:ℝ)..1, exp (-‖A-B‖^2*(t/√s)^2) := by
    unfold boys; congr 1; ext t; rw [div_pow,sq_sqrt hs.le]; /-> t : ℝ  ⊢ t ^ (2 * 0) * rexp (-(‖A - B‖ ^ 2 / s) * t ^ 2) = rexp (-‖A - B‖ ^ 2 * (t ^ 2 / s)) -/ ring_nf
  rw [K,KKe,e,intervalIntegral.integral_comp_div (fun t => exp (-‖A-B‖^2*t^2)) (by positivity),sqrt_mul pi_pos.le]
  --> ⊢ … = 2 / (√π * √s) * √s • ∫ (x : ℝ) in 0 / √s..1 / √s, rexp (-‖A - B‖ ^ 2 * x ^ 2)
  simp only [zero_div,one_div,smul_eq_mul]; /-> ⊢ … = 2 / (√π * √s) * (√s * ∫ (x : ℝ) in 0..(√s)⁻¹, rexp (-‖A - B‖ ^ 2 * x ^ 2)) -/ field_simp
lemma Ci {A B : Space} (h : A≠B) : HI pos0 (fun u => π*H u A B) (1/‖A-B‖) := by
  have p := norm_sub_pos_iff.2 h
  --> p : 0 < ‖A - B‖
  refine .of ?_ (by positivity)
  --> ⊢ ∫ (x : ℝ), π * H x A B ∂pos0 = 1 / ‖A - B‖
  have : (fun u => (√u)⁻¹) '' Set.Ioi 0 = Set.Ioi 0 := by
    ext t; constructor
    --> t : ℝ  ⊢ t ∈ (fun u => (√u)⁻¹) '' Set.Ioi 0 → t ∈ Set.Ioi 0
    · rintro ⟨u,(hu : 0<u),rfl⟩; /-> u : ℝ;  hu : 0 < u  ⊢ (fun u => (√u)⁻¹) u ∈ Set.Ioi 0 -/ simpa
    --> t : ℝ  ⊢ t ∈ Set.Ioi 0 → t ∈ (fun u => (√u)⁻¹) '' Set.Ioi 0
    · intro (a : 0<t); /-> a : 0 < t -/ exact ⟨t⁻¹^2,Set.mem_Ioi.2 (by positivity),by simp [a.le]⟩
  have e := subs le_rfl A B
  --> e : ∫ (u : ℝ), π * H (0 + u) A B ∂pos0 = 2 / √π * ∫ (t : ℝ) in (fun u => (√(0 + u))⁻¹) '' Set.Ioi 0, rexp (-‖A - B‖ ^ 2 * t ^ 2)
  simp only [zero_add] at e
  --> e : ∫ (u : ℝ), π * H u A B ∂pos0 = 2 / √π * ∫ (t : ℝ) in (fun a => (√a)⁻¹) '' Set.Ioi 0, rexp (-‖A - B‖ ^ 2 * t ^ 2)
  rw [e,this,integral_gaussian_Ioi,sqrt_div pi_pos.le,sqrt_sq p.le]; /-> ⊢ 2 / √π * (√π / ‖A - B‖ / 2) = 1 / ‖A - B‖ -/ field_simp
lemma Kle (hs : 0<s) {A B : Space} (h : A≠B) : K s A B ≤ 1/‖A-B‖ := by
  have p := norm_sub_pos_iff.2 h
  --> p : 0 < ‖A - B‖
  rw [← (Ki hs A B).2,subs hs.le]
  --> ⊢ 2 / √π * ∫ (t : ℝ) in (fun u => (√(s + u))⁻¹) '' Set.Ioi 0, rexp (-‖A - B‖ ^ 2 * t ^ 2) ≤ 1 / ‖A - B‖
  calc _ ≤ 2/√π*∫ t in Set.Ioi 0, exp (-‖A-B‖^2*t^2) := by
        refine mul_le_mul_of_nonneg_left (setIntegral_mono_set (integrable_exp_neg_mul_sq (by positivity)).integrableOn (.of_forall fun _ => (exp_pos _).le) (.of_forall ?_)) (by positivity)
        --> ⊢ ∀ (x : ℝ), ((fun u => (√(s + u))⁻¹) '' Set.Ioi 0) x ≤ Set.Ioi 0 x
        rintro t ⟨u,(hu : 0<u),rfl⟩
        --> u : ℝ;  hu : 0 < u  ⊢ Set.Ioi 0 ((fun u => (√(s + u))⁻¹) u)
        show 0<(√(s+u))⁻¹
        positivity
    _ = _ := by rw [integral_gaussian_Ioi,sqrt_div pi_pos.le,sqrt_sq p.le]; field_simp
lemma Hcc {ι : Type} (T : Finset ι) (c d w : ι → ℝ) (P : ι → Space) (h : ∀ p ∈ T, 0<w p) (ht : 0<t) :
    HI volume (fun z => π*((∑ p ∈ T, c p*H (w p+t/2) (P p) z)*∑ p ∈ T, d p*H (w p+t/2) (P p) z)) (∑ p ∈ T, c p*∑ q ∈ T, d q*(π*H (w p+w q+t) (P p) (P q))) := by
  refine (HI.sum T fun p hp => (HI.sum T fun q hq => ((Hc (add_pos (h p hp) (half_pos ht)) (add_pos (h q hq) (half_pos ht)) (P p) (P q)).mul π).mul (d q)).mul (c p)).eq (fun x => ?_) ?_
  --> x : Space
  --> ⊢ ∑ i ∈ T, c i * ∑ i_1 ∈ T, d i_1 * (π * (H (w i + t / 2) (P i) x * H (w i_1 + t / 2) (P i_1) x)) = π * ((∑ p ∈ T, c p * H (w p + t / 2) (P p) x) * ∑ p ∈ T, d p * H (w p + t / 2) (P p) x)
  · rw [Finset.sum_mul_sum]; simp only [Finset.mul_sum]; congr! 2; /-> x✝¹ : ι;  a✝¹ : x✝¹ ∈ T;  x✝ : ι;  a✝ : x✝ ∈ T  ⊢ c x✝¹ * (d x✝ * (π * (H (w x✝¹ + t / 2) (P x✝¹) x * H (w x✝ + t / 2) (P x✝) x))) = π * (c x✝¹ * H (w x✝¹ + t / 2) (P x✝¹) x * (d x✝ * H (w x✝ + t / 2) (P x✝) x)) -/ ring
  --> ⊢ ∑ i ∈ T, c i * ∑ i_1 ∈ T, d i_1 * (π * H (w i + t / 2 + (w i_1 + t / 2)) (P i) (P i_1)) = ∑ p ∈ T, …
  · simp only [show ∀ a b : ℝ, a+t/2+(b+t/2)=a+b+t from fun a b => by ring]
lemma Kcc {ι : Type} (T : Finset ι) (c d w : ι → ℝ) (P : ι → Space) (h : ∀ p ∈ T, 0<w p) :
    HI pos0 (fun t => ∑ p ∈ T, c p*∑ q ∈ T, d q*(π*H (w p+w q+t) (P p) (P q))) (∑ p ∈ T, c p*∑ q ∈ T, d q*K (w p+w q) (P p) (P q)) :=
  HI.sum T fun p hp => (HI.sum T fun q hq => (Ki (add_pos (h p hp) (h q hq)) _ _).mul _).mul _
lemma Kpd {ι : Type} (T : Finset ι) (c w : ι → ℝ) (P : ι → Space) (h : ∀ p ∈ T, 0<w p) : 0 ≤ ∑ p ∈ T, c p*∑ q ∈ T, c q*K (w p+w q) (P p) (P q) := by
  rw [← (Kcc T c c w P h).2]
  --> ⊢ 0 ≤ ∫ (x : ℝ), (fun t => ∑ p ∈ T, c p * ∑ q ∈ T, c q * (π * H (w p + w q + t) (P p) (P q))) x ∂pos0
  refine integral_nonneg_of_ae (aepos.mono fun u hu => ?_)
  --> u : ℝ;  hu : 0 < u
  --> ⊢ 0 u ≤ (fun t => ∑ p ∈ T, c p * ∑ q ∈ T, c q * (π * H (w p + w q + t) (P p) (P q))) u
  exact le_of_le_of_eq (integral_nonneg fun x => mul_nonneg pi_pos.le (mul_self_nonneg _)) (Hcc T c c w P h hu).2
lemma H2 (hs : 0<s) : HI volume (fun x => ‖x‖^2*H s 0 x) (3*s/2) := by
  refine .of ?_ (by positivity)
  --> ⊢ ∫ (x : Space), ‖x‖ ^ 2 * H s 0 x = 3 * s / 2
  have e (n : ℕ) : ∫ x, ‖x‖^n*H s 0 x = 3*volume.real (Metric.ball (0:Space) 1)*(s⁻¹^(-(((n+2:ℕ):ℝ)+1)/2)*(1/2)*Gamma ((((n+2:ℕ):ℝ)+1)/2))/√(π*s)^3 := by
    rw [← integral_rpow_mul_exp_neg_mul_rpow two_pos (neg_one_lt_zero.trans_le (by positivity)) (by positivity)]
    --> ⊢ ∫ (x : Space), ‖x‖ ^ n * H s 0 x = (3 * volume.real (Metric.ball 0 1) * ∫ (x : ℝ) in Set.Ioi 0, x ^ ↑(n + 2) * rexp (-s⁻¹ * x ^ 2)) / √(π * s) ^ 3
    simp only [H,zero_sub,norm_neg,← mul_div_assoc]
    --> ⊢ ∫ (x : Space), ‖x‖ ^ n * rexp (-‖x‖ ^ 2 / s) / √(π * s) ^ 3 = …
    rw [integral_div,integral_fun_norm_addHaar volume (fun r => r^n*exp (-r^2/s))]
    --> ⊢ (Module.finrank ℝ Space • volume.real (Metric.ball 0 1) • ∫ (y : ℝ) in Set.Ioi 0, y ^ (Module.finrank ℝ Space - 1) • (y ^ n * rexp (-y ^ 2 / s))) / √(π * s) ^ 3 = …
    simp only [finrank_euclideanSpace_fin,rpow_natCast,rpow_two,smul_eq_mul,nsmul_eq_mul,mul_assoc,Nat.cast_ofNat]
    --> ⊢ 3 * (volume.real (Metric.ball 0 1) * ∫ (y : ℝ) in Set.Ioi 0, y ^ (3 - 1) * (y ^ n * rexp (-y ^ 2 / s))) / √(π * s) ^ 3 = 3 * (volume.real (Metric.ball 0 1) * ∫ (x : ℝ) in Set.Ioi 0, x ^ (n + 2) * rexp (-s⁻¹ * x ^ 2)) / √(π * s) ^ 3
    congr 4; ext r; norm_num; /-> r : ℝ  ⊢ r ^ 2 * (r ^ n * rexp (-r ^ 2 / s)) = r ^ (n + 2) * rexp (-(s⁻¹ * r ^ 2)) -/ ring_nf
  have a := e 0
  --> a : ∫ (x : Space), ‖x‖ ^ 0 * H s 0 x = 3 * volume.real (Metric.ball 0 1) * (s⁻¹ ^ (-(↑(0 + 2) + 1) / 2) * (1 / 2) * Gamma ((↑(0 + 2) + 1) / 2)) / √(π * s) ^ 3
  simp only [pow_zero,one_mul,(H1 hs 0).2] at a
  --> a : 1 = 3 * volume.real (Metric.ball 0 1) * (s⁻¹ ^ (-(↑(0 + 2) + 1) / 2) * (1 / 2) * Gamma ((↑(0 + 2) + 1) / 2)) / √(π * s) ^ 3
  rw [e,show (((2+2:ℕ):ℝ)+1)/2=(((0+2:ℕ):ℝ)+1)/2+1 by norm_num,Gamma_add_one (by norm_num),show -(((2+2:ℕ):ℝ)+1)/2= -(((0+2:ℕ):ℝ)+1)/2-1 by norm_num,rpow_sub_one (by positivity),div_inv_eq_mul]
  --> ⊢ 3 * volume.real (Metric.ball 0 1) * (s⁻¹ ^ (-(↑(0 + 2) + 1) / 2) * s * (1 / 2) * ((↑(0 + 2) + 1) / 2 * Gamma ((↑(0 + 2) + 1) / 2))) / √(π * s) ^ 3 = 3 * s / 2
  push_cast at a ⊢
  --> a : 1 = 3 * volume.real (Metric.ball 0 1) * (s⁻¹ ^ (-(2 + 1) / 2) * (1 / 2) * Gamma ((2 + 1) / 2)) / √(π * s) ^ 3
  --> ⊢ 3 * volume.real (Metric.ball 0 1) * (s⁻¹ ^ (-(2 + 1) / 2) * s * (1 / 2) * ((2 + 1) / 2 * Gamma ((2 + 1) / 2))) / √(π * s) ^ 3 = 3 * s / 2
  linear_combination -(3*s/2)*a
lemma Hlin (hs : 0<s) (k) : HI volume (fun x : Space => x k*H s 0 x) 0 := by
  constructor
  --> ⊢ Integrable (fun x => x.ofLp k * H s 0 x) volume
  · refine ((H1 hs 0).add (H2 hs)).1.mono' (Continuous.aestronglyMeasurable (by unfold H; fun_prop)) (.of_forall fun x => ?_)
    --> x : Space  ⊢ ‖x.ofLp k * H s 0 x‖ ≤ H s 0 x + ‖x‖ ^ 2 * H s 0 x
    rw [norm_mul,Real.norm_of_nonneg (H0 ..)]
    --> ⊢ ‖x.ofLp k‖ * H s 0 x ≤ H s 0 x + ‖x‖ ^ 2 * H s 0 x
    have : ‖x k‖ ≤ 1+‖x‖^2 := by nlinarith [PiLp.norm_apply_le x k,sq_nonneg (‖x‖-1)]
    nlinarith [H0 s 0 x]
  --> ⊢ ∫ (x : Space), (fun x => x.ofLp k * H s 0 x) x = 0
  · have := integral_neg_eq_self (fun x : Space => x k*H s 0 x) volume
    --> this : ∫ (x : Space), (-x).ofLp k * H s 0 (-x) = ∫ (x : Space), x.ofLp k * H s 0 x
    simp only [show ∀ x, H s 0 (-x)=H s 0 x by simp [H],PiLp.neg_apply,neg_mul,integral_neg] at this
    --> this : -∫ (a : Space), a.ofLp k * H s 0 a = ∫ (x : Space), x.ofLp k * H s 0 x
    linarith
def dH (s : ℝ) (A x : Space) (k : Fin 3) := 2*(A k-x k)/s*H s A x
lemma Hk (hs : 0<s) (ht : 0<t) (A B) : HI volume (fun x => ∑ k, dH s A x k*dH t B x k/2) (H (s+t) A B*(3/(s+t)-2*‖A-B‖^2/(s+t)^2)) := by
  have w : 0<s*t/(s+t) := by positivity
  let P := mid s t A B
  have h := (((H2 w).add (HI.sum Finset.univ fun k _ => (Hlin w k).mul (2*P k-A k-B k))).add ((H1 w 0).mul (∑ k, (P k-A k)*(P k-B k)))).mul (2/(s*t)*H (s+t) A B)
  --> h : HI volume (fun x => 2 / (s * t) * H (s + t) A B * (‖x‖ ^ 2 * H (s * t / (s + t)) 0 x + ∑ i, (2 * P.ofLp i - A.ofLp i - B.ofLp i) * (x.ofLp i * H (s * t / (s + t)) 0 x) + (∑ k, (P.ofLp k - A.ofLp k) * (P.ofLp k - B.ofLp k)) * H (s * t / (s + t)) 0 x)) (2 / (s * t) * H (s + t) A B * (3 * (s * t / (s + t)) / 2 + ∑ i, (2 * P.ofLp i - A.ofLp i - B.ofLp i) * 0 + (∑ k, (P.ofLp k - A.ofLp k) * (P.ofLp k - B.ofLp k)) * 1))
  have sh {f : Space → ℝ} {a} (h : HI volume f a) : HI volume (fun x => f (x-P)) a := ⟨h.1.comp_sub_right P,(integral_sub_right_eq_self f P).trans h.2⟩
  refine (sh h).eq (fun x => ?_) ?_
  --> x : Space
  --> ⊢ 2 / (s * t) * H (s + t) A B * (‖x - P‖ ^ 2 * H (s * t / (s + t)) 0 (x - P) + ∑ i, (2 * P.ofLp i - A.ofLp i - B.ofLp i) * ((x - P).ofLp i * H (s * t / (s + t)) 0 (x - P)) + (∑ k, (P.ofLp k - A.ofLp k) * (P.ofLp k - B.ofLp k)) * H (s * t / (s + t)) 0 (x - P)) = ∑ k, dH s A x k * dH t B x k / 2
  · have e (k) : dH s A x k*dH t B x k = 4*(A k-x k)*(B k-x k)/s/t*(H s A x*H t B x) := by unfold dH; /-> ⊢ 2 * (A.ofLp k - x.ofLp k) / s * H s A x * (2 * (B.ofLp k - x.ofLp k) / t * H t B x) = … -/ ring
    have f (u) : H u 0 (x-P)=H u P x := by simp [H]
    simp only [e,f,Hm hs ht,n3,Fin.sum_univ_three,PiLp.sub_apply]; simp only [P]; ring
  --> ⊢ 2 / (s * t) * H (s + t) A B * (3 * (s * t / (s + t)) / 2 + ∑ i, (2 * P.ofLp i - A.ofLp i - B.ofLp i) * 0 + (∑ k, (P.ofLp k - A.ofLp k) * (P.ofLp k - B.ofLp k)) * 1) = H (s + t) A B * …
  · simp only [n3,Fin.sum_univ_three,PiLp.sub_apply,P,mid]; field_simp; ring
end
abbrev X := Fin 16 → Space
instance : (volume : Measure X).IsAddHaarMeasure := Measure.pi.isAddHaarMeasure _
lemma aeL (L : X →ₗ[ℝ] ℝ) (h : Function.Surjective L) (c) : ∀ᵐ x : X, L x ≠ c :=
  (ae_comp_linearMap_mem_iff L volume volume h (measurableSet_singleton c).compl).2 (Measure.ae_ne volume c)
lemma aeC (i k c) : ∀ᵐ x : X, x i k ≠ c :=
  aeL ⟨⟨fun x => x i k,by simp⟩,by simp⟩ (fun t => ⟨fun _ => WithLp.toLp 2 fun _ => t,rfl⟩) c
lemma aeA (i A) : ∀ᵐ x : X, x i ≠ A := (aeC i 0 (A 0)).mono fun x h e => h (by rw [e])
lemma aeP {i j} (h : i≠j) : ∀ᵐ x : X, x i ≠ x j :=
  (aeL ⟨⟨fun x => x i 0-x j 0,by intros; simp; ring⟩,by intros; simp; ring⟩ (fun t => ⟨Pi.single i (WithLp.toLp 2 fun _ => t),by simp [h.symm]⟩) 0).mono fun x h e => h (by simp [e])
lemma HI.pi {r : Fin 16 → Space → ℝ} {a : Fin 16 → ℝ} (h : ∀ i, HI volume (r i) (a i)) : HI volume (fun x : X => ∏ i, r i (x i)) (∏ i, a i) :=
  ⟨Integrable.fintype_prod fun i => (h i).1,by rw [integral_fintype_prod_volume_eq_prod]; /-> ⊢ ∏ i, ∫ (x : Space), r i x = ∏ i, a i -/ exact Finset.prod_congr rfl fun i _ => (h i).2⟩
structure Mix {ι : Type} (T : Finset ι) (m : Fin 16 → ι → ℝ) (w : ι → ℝ) (P : ι → Space) (r : Fin 16 → Space → ℝ) : Prop where
  wp : ∀ p ∈ T, 0<w p
  eq : ∀ i x, r i x = ∑ p ∈ T, m i p*H (w p) (P p) x
  nn : ∀ i x, 0≤r i x
  one : ∀ i, HI volume (r i) 1
section
variable {ι : Type} {T : Finset ι} {m w P r} (M : Mix T m w P r)
include M
lemma Mix.me : Measurable fun x : X => ∏ i, r i (x i) := by simp only [M.eq,H]; /-> ⊢ Measurable fun x => ∏ i, ∑ p ∈ T, m i p * (rexp (-‖P p - x i‖ ^ 2 / w p) / √(π * w p) ^ 3) -/ fun_prop
lemma Mix.sm (S : Finset (Fin 16)) {t : ℝ} (ht : 0<t) (z) : HI volume (fun x : X => (∏ i, r i (x i))*∏ i ∈ S, H t (x i) z) (∏ i ∈ S, ∑ p ∈ T, m i p*H (w p+t) (P p) z) := by
  refine (HI.pi (r := fun i y => r i y*if i∈S then H t y z else 1) (a := fun i => if i∈S then ∑ p ∈ T, m i p*H (w p+t) (P p) z else 1) fun i => ?_).eq (fun x => by rw [Finset.prod_mul_distrib]; simp) (by simp)
  --> i : Fin 16  ⊢ HI volume (fun y => r i y * if i ∈ S then H t y z else 1) (if i ∈ S then … else 1)
  split_ifs
  --> h✝ : i ∈ S  ⊢ HI volume (fun y => r i y * H t y z) (∑ p ∈ T, m i p * H (w p + t) (P p) z)
  · exact (HI.sum T fun p hp => (Hc (M.wp p hp) ht (P p) z).mul (m i p)).eq (fun x => by simp only [M.eq,Finset.sum_mul,mul_assoc,Hs t z]) rfl
  --> h✝ : i ∉ S  ⊢ HI volume (fun y => r i y * 1) 1
  · simpa using M.one i
lemma Mix.nuc (i A) : HI volume (fun x : X => (∏ i, r i (x i))*(1/‖x i-A‖)) (∑ p ∈ T, m i p*K (w p) (P p) A) := by
  refine (HI.ton (f := fun (x : X) u => (∏ i, r i (x i))*(π*H u (x i) A)) (HI.sum T fun p hp => (Ki (M.wp p hp) (P p) A).mul (m i p)) ((M.me.comp measurable_fst).mul (by unfold H; fun_prop)) (aepos.mono fun u hu => ⟨fun x => ?_,?_⟩)).ae ((aeA i A).mono fun x h => by rw [integral_const_mul,(Ci h).2]) rfl
  --> u : ℝ;  hu : 0 < u;  x : X  ⊢ 0 ≤ (∏ i, r i (x i)) * (π * H u (x i) A)
  · exact mul_nonneg (Finset.prod_nonneg fun _ _ => M.nn ..) (mul_nonneg pi_pos.le (H0 ..))
  --> u : ℝ;  hu : 0 < u
  --> ⊢ HI volume (fun x => (∏ i, r i (x i)) * (π * H u (x i) A)) (∑ i_1 ∈ T, m i i_1 * (π * H (w i_1 + u) (P i_1) A))
  · refine ((M.sm {i} hu A).mul π).eq (fun x => ?_) ?_ <;> simp only [Finset.prod_singleton,Finset.mul_sum,mul_left_comm π]
lemma Mix.pair {i j} (h : i≠j) : HI volume (fun x : X => (∏ i, r i (x i))*(1/‖x i-x j‖)) (∑ p ∈ T, m i p*∑ q ∈ T, m j q*K (w p+w q) (P p) (P q)) := by
  have n (x : X) : 0≤∏ i, r i (x i) := Finset.prod_nonneg fun _ _ => M.nn ..
  refine (HI.ton (f := fun (x : X) u => (∏ i, r i (x i))*(π*H u (x i) (x j))) (Kcc T (m i) (m j) w P M.wp) ((M.me.comp measurable_fst).mul (by unfold H; fun_prop)) (aepos.mono fun u hu => ⟨fun x => ?_,?_⟩)).ae ((aeP h).mono fun x h => by rw [integral_const_mul,(Ci h).2]) rfl
  --> u : ℝ;  hu : 0 < u;  x : X  ⊢ 0 ≤ (∏ i, r i (x i)) * (π * H u (x i) (x j))
  · exact mul_nonneg (n x) (by unfold H; /-> ⊢ 0 ≤ π * (rexp (-‖x i - x j‖ ^ 2 / u) / √(π * u) ^ 3) -/ positivity)
  --> u : ℝ;  hu : 0 < u
  --> ⊢ HI volume (fun x => (∏ i, r i (x i)) * (π * H u (x i) (x j))) (∑ p ∈ T, m i p * ∑ q ∈ T, m j q * (π * H (w p + w q + u) (P p) (P q)))
  have v := half_pos hu
  --> v : 0 < u / 2
  refine (HI.ton (f := fun (x : X) z => (∏ i, r i (x i))*(π*(H (u/2) (x i) z*H (u/2) (x j) z))) (Hcc T (m i) (m j) w P M.wp hu) ((M.me.comp measurable_fst).mul (by unfold H; fun_prop)) (.of_forall fun z => ⟨fun x => ?_,?_⟩)).eq (fun x => by rw [integral_const_mul,integral_const_mul,(Hc v v _ _).2,add_halves]) rfl
  --> z : Space;  x : X  ⊢ 0 ≤ (∏ i, r i (x i)) * (π * (H (u / 2) (x i) z * H (u / 2) (x j) z))
  · exact mul_nonneg (n x) (by unfold H; /-> ⊢ 0 ≤ π * (rexp (-‖x i - z‖ ^ 2 / (u / 2)) / √(π * (u / 2)) ^ 3 * (rexp (-‖x j - z‖ ^ 2 / (u / 2)) / √(π * (u / 2)) ^ 3)) -/ positivity)
  --> z : Space
  --> ⊢ HI volume (fun x => (∏ i, r i (x i)) * (π * (H (u / 2) (x i) z * H (u / 2) (x j) z))) (π * ((∑ p ∈ T, m i p * H (w p + u / 2) (P p) z) * ∑ p ∈ T, m j p * H (w p + u / 2) (P p) z))
  · refine ((M.sm {i,j} v z).mul π).eq (fun x => ?_) ?_ <;> simp only [Finset.prod_pair h,mul_left_comm π]
end
def CP (a : ℕ) : Space := WithLp.toLp 2 fun k => cp a k
def V (x : X) : ℝ := ∑ i, ((∑ j, 1/‖x i-x j‖)/2-∑ a ∈ range 11, ZZ a*(1/‖x i-CP a‖))+en
lemma Mix.pot {ι : Type} {T : Finset ι} {m w P r} (M : Mix T m w P r) : HI volume (fun x : X => (∏ i, r i (x i))*V x)
    (∑ i, ((∑ j, if i=j then 0 else ∑ p ∈ T, m i p*∑ q ∈ T, m j q*K (w p+w q) (P p) (P q))/2-∑ a ∈ range 11, ZZ a*∑ p ∈ T, m i p*K (w p) (P p) (CP a))+en) := by
  have e (i j) : HI volume (fun x : X => (∏ i, r i (x i))*(1/‖x i-x j‖)) (if i=j then 0 else ∑ p ∈ T, m i p*∑ q ∈ T, m j q*K (w p+w q) (P p) (P q)) := by
    split_ifs with h
    --> h : i = j  ⊢ HI volume (fun x => (∏ i, r i (x i)) * (1 / ‖x i - x j‖)) 0
    · simp [h,HI]
    --> h : ¬i = j  ⊢ HI volume … (∑ p ∈ T, …)
    · exact M.pair h
  refine ((HI.sum Finset.univ fun i _ => ((HI.sum Finset.univ fun j _ => e i j).div 2).sub (HI.sum (range 11) fun a _ => (M.nuc i (CP a)).mul (ZZ a))).add ((HI.pi M.one).mul en)).eq (fun x => ?_) (by simp)
  --> x : X
  --> ⊢ ∑ i, ((∑ i_1, (∏ i, r i (x i)) * (1 / ‖x i - x i_1‖)) / 2 - ∑ i_1 ∈ range 11, ↑(ZZ i_1) * ((∏ i, r i (x i)) * (1 / ‖x i - CP i_1‖))) + en * ∏ i, r i (x i) = (∏ i, r i (x i)) * V x
  generalize ∏ i, r i (x i) = c
  --> c : ℝ
  --> ⊢ ∑ i, ((∑ i_1, c * (1 / ‖x i - x i_1‖)) / 2 - ∑ i_1 ∈ range 11, ↑(ZZ i_1) * (c * (1 / ‖x i - CP i_1‖))) + en * c = c * V x
  rw [V,mul_add,mul_comm en,Finset.mul_sum]
  --> ⊢ … + c * en = ∑ i, c * ((∑ j, 1 / ‖x i - x j‖) / 2 - ∑ a ∈ range 11, ↑(ZZ a) * (1 / ‖x i - CP a‖)) + c * en
  congr! 2
  --> x✝ : Fin 16;  a✝ : x✝ ∈ Finset.univ
  --> ⊢ (∑ i, c * (1 / ‖x x✝ - x i‖)) / 2 - ∑ i ∈ range 11, ↑(ZZ i) * (c * (1 / ‖x x✝ - CP i‖)) = c * ((∑ j, 1 / ‖x x✝ - x j‖) / 2 - ∑ a ∈ range 11, ↑(ZZ a) * (1 / ‖x x✝ - CP a‖))
  rw [mul_sub,← mul_div_assoc,Finset.mul_sum,Finset.mul_sum]; /-> ⊢ … = (∑ i, c * (1 / ‖x x✝ - x i‖)) / 2 - ∑ i ∈ range 11, c * (↑(ZZ i) * (1 / ‖x x✝ - CP i‖)) -/ simp only [mul_left_comm c]
lemma mix1 : Mix {()} (fun _ _ => 1) (fun _ => 1) (fun _ => 0) (fun _ => H 1 0) := ⟨by simp,by simp,fun _ _ => H0 ..,fun _ => H1 one_pos 0⟩
abbrev LI (f : X → ℝ) := LocallyIntegrable f volume
lemma LIc {f g : X → ℝ} (c : Continuous f) (h : LI g) : LI fun x => f x*g x :=
  locallyIntegrable_iff.2 fun _ k => (h.integrableOn_isCompact k).continuousOn_mul c.continuousOn k
lemma LIg {f : X → ℝ} (h : Integrable fun x : X => (∏ i, H 1 0 (x i))*f x) : LI f := by
  have p (x : X) : ∏ i, H 1 0 (x i) ≠ 0 := by unfold H; /-> ⊢ ∏ i, rexp (-‖0 - x i‖ ^ 2 / 1) / √(π * 1) ^ 3 ≠ 0 -/ positivity
  have := LIc (f := fun x => (∏ i, H 1 0 (x i))⁻¹) (Continuous.inv₀ (by unfold H; fun_prop) p) h.locallyIntegrable
  --> this : LI fun x => (∏ i, H 1 0 (x i))⁻¹ * ((∏ i, H 1 0 (x i)) * f x)
  simpa only [inv_mul_cancel_left₀ (p _)] using this
lemma LIV : LI V := LIg mix1.pot.1
lemma LIn (i A) : LI fun x => 1/‖x i-A‖ := LIg (mix1.nuc i A).1
lemma LIi {f g : X → ℝ} (h : LI f) (c : Continuous g) (k : HasCompactSupport g) : Integrable fun x => f x*g x := h.integrable_smul_right_of_hasCompactSupport c k
def e3 (k : Fin 3) : Space := EuclideanSpace.single k 1
def ev (i : Fin 16) (k : Fin 3) : X := Pi.single i (e3 k)
def kin (f : X → ℝ) (x : X) := ∑ i, ∑ k, fderiv ℝ f x (ev i k)^2/2
abbrev Sm (f : X → ℝ) := ContDiff ℝ (⊤:ℕ∞) f
lemma cs2 {f : X → ℝ} (h : HasCompactSupport f) : HasCompactSupport fun x => f x^2 := h.comp_left (g := fun t : ℝ => t^2) (by simp)
lemma dcont {f} (h : Sm f) (v) : Continuous fun x => fderiv ℝ f x v := (h.continuous_fderiv (by simp)).clm_apply continuous_const
lemma kinI {f} (h : Sm f) (c : HasCompactSupport f) : Integrable (kin f) :=
  integrable_finset_sum _ fun _ _ => integrable_finset_sum _ fun _ _ => (((dcont h _).pow 2).integrable_of_hasCompactSupport (cs2 (c.fderiv_apply ℝ _))).div_const 2
lemma potI {f} (h : Sm f) (c : HasCompactSupport f) : Integrable fun x => V x*f x^2 := LIi LIV (h.continuous.pow 2) (cs2 c)
lemma dline {f} (h : Sm f) (x v) : HasDerivAt (fun t : ℝ => f (x+t•v)) (fderiv ℝ f x v) 0 := (h.differentiable (by simp) x).hasFDerivAt.hasLineDerivAt v
lemma dsq (y A : Space) (k) : HasDerivAt (fun t : ℝ => ‖y+t•e3 k-A‖^2) (2*(y k-A k)) 0 := by
  have := ((((hasDerivAt_id' (0:ℝ)).smul_const (e3 k)).const_add y).sub_const A).norm_sq
  exact this.congr_deriv (by simp [e3,EuclideanSpace.inner_single_right])
lemma ibp {g d : X → ℝ} (v : X) (hg : Integrable g) (hd : Integrable d) (m : Measurable d)
    (h : ∀ᵐ x : X, ∀ s : ℝ, HasDerivAt (fun t : ℝ => g (x+s•v+t•v)) (d (x+s•v)) 0) : HI volume d 0 := by
  have I : Integrable (Function.uncurry fun (x : X) (t : ℝ) => d (x+t•v)) (volume.prod (volume.restrict (Set.Ioc 0 1))) := by
    refine (integrable_prod_iff' (Measurable.aestronglyMeasurable (by unfold Function.uncurry; fun_prop))).2 ⟨.of_forall fun t => hd.comp_add_right (t•v),?_⟩
    --> ⊢ Integrable (fun y => ∫ (x : X), ‖Function.uncurry (fun x t => d (x + t • v)) (x, y)‖) (volume.restrict (Set.Ioc 0 1))
    simp only [Function.uncurry,integral_add_right_eq_self (fun x => ‖d x‖)]
    --> ⊢ Integrable (fun y => ∫ (x : X), ‖d x‖ ∂volume) (volume.restrict (Set.Ioc 0 1))
    exact integrable_const _
  have e := integral_integral_swap I
  --> e : ∫ (x : X), ∫ (y : ℝ) in Set.Ioc 0 1, d (x + y • v) = ∫ (y : ℝ) in Set.Ioc 0 1, ∫ (x : X), d (x + y • v)
  rw [integral_congr_ae (g := fun x => g (x+v)-g x),integral_sub (hg.comp_add_right v) hg] at e
  --> e : (∫ (a : X), g (a + v)) - ∫ (a : X), g a = ∫ (y : ℝ) in Set.Ioc 0 1, ∫ (x : X), d (x + y • v)
  · exact ⟨hd,by simpa [integral_add_right_eq_self] using e.symm⟩
  --> ⊢ (fun x => ∫ (y : ℝ) in Set.Ioc 0 1, d (x + y • v)) =ᵐ[volume] fun x => g (x + v) - g x
  filter_upwards [h,I.prod_right_ae] with x h i
  --> x : X;  h : ∀ (s : ℝ), HasDerivAt (fun t => g (x + s • v + t • v)) (d (x + s • v)) 0
  --> i : Integrable (fun y => Function.uncurry (fun x t => d (x + t • v)) (x, y)) (volume.restrict (Set.Ioc 0 1))
  --> ⊢ ∫ (y : ℝ) in Set.Ioc 0 1, d (x + y • v) = g (x + v) - g x
  rw [← intervalIntegral.integral_of_le zero_le_one,intervalIntegral.integral_eq_sub_of_hasDerivAt (f := fun t : ℝ => g (x+t•v))]
  --> ⊢ g (x + 1 • v) - g (x + 0 • v) = g (x + v) - g x
  · simp
  --> ⊢ ∀ x_1 ∈ Set.uIcc 0 1, HasDerivAt (fun t => g (x + t • v)) (d (x + x_1 • v)) x_1
  · intro s _
    --> s : ℝ;  a✝ : s ∈ Set.uIcc 0 1  ⊢ HasDerivAt (fun t => g (x + t • v)) (d (x + s • v)) s
    have := HasDerivAt.comp_sub_const s s (by rw [sub_self]; /-> ⊢ HasDerivAt ?m.355 ?m.356 0 -/ exact h s)
    --> this : HasDerivAt (fun x_1 => g (x + s • v + (x_1 - s) • v)) (d (x + s • v)) s
    simpa [sub_smul] using this
  --> ⊢ IntervalIntegrable (fun x_1 => d (x + x_1 • v)) volume 0 1
  · exact (intervalIntegrable_iff_integrableOn_Ioc_of_le zero_le_one).2 i
def un (y A : Space) (k : Fin 3) := (y k-A k)/‖y-A‖
lemma dnorm {y A : Space} (h : y≠A) (k) : HasDerivAt (fun t : ℝ => ‖y+t•e3 k-A‖) (un y A k) 0 := by
  have := (dsq y A k).sqrt (by simpa [sub_eq_zero])
  --> this : HasDerivAt (fun y_1 => √(‖y + y_1 • e3 k - A‖ ^ 2)) (2 * (y.ofLp k - A.ofLp k) / (2 * √(‖y + 0 • e3 k - A‖ ^ 2))) 0
  simpa [un,mul_div_mul_left] using this
lemma dun {y A : Space} (h : y≠A) (k) : HasDerivAt (fun t : ℝ => un (y+t•e3 k) A k) ((1-un y A k^2)/‖y-A‖) 0 := by
  have p := norm_sub_pos_iff.2 h
  --> p : 0 < ‖y - A‖
  have a : HasDerivAt (fun t : ℝ => (y+t•e3 k) k-A k) 1 0 := by simpa [e3] using (hasDerivAt_id' (0:ℝ)).const_add (y k)
  refine (a.div (dnorm h k) (by simpa [sub_eq_zero])).congr_deriv ?_
  --> ⊢ (1 * ‖y + 0 • e3 k - A‖ - ((y + 0 • e3 k).ofLp k - A.ofLp k) * un y A k) / ‖y + 0 • e3 k - A‖ ^ 2 = (1 - un y A k ^ 2) / ‖y - A‖
  simp only [zero_smul,add_zero,un]; /-> ⊢ (1 * ‖y - A‖ - (y.ofLp k - A.ofLp k) * ((y.ofLp k - A.ofLp k) / ‖y - A‖)) / ‖y - A‖ ^ 2 = (1 - ((y.ofLp k - A.ofLp k) / ‖y - A‖) ^ 2) / ‖y - A‖ -/ field_simp
lemma LIu (i A k) {g} (h : LI g) : LI fun x => un (x i) A k*g x := by
  refine h.mono ((Measurable.aestronglyMeasurable (by unfold un; fun_prop)).mul h.aestronglyMeasurable) (.of_forall fun x => ?_)
  --> x : X  ⊢ ‖un (x i) A k * g x‖ ≤ ‖g x‖
  rw [norm_mul,un,norm_div,norm_norm]
  --> ⊢ ‖(x i).ofLp k - A.ofLp k‖ / ‖x i - A‖ * ‖g x‖ ≤ ‖g x‖
  exact mul_le_of_le_one_left (norm_nonneg _) (div_le_one_of_le₀ (PiLp.norm_apply_le (x i-A) k) (norm_nonneg _))
def ex (a b : ℕ) (y : Space) := pc a b*exp (-ze a b*‖y-CP a‖)
def ph (y : Space) := ∑ a ∈ range 11, ∑ b ∈ range 10, ex a b y
def ph1 (k) (y : Space) := ∑ a ∈ range 11, ∑ b ∈ range 10, -ze a b*ex a b y*un y (CP a) k
def ph2 (k) (y : Space) := ∑ a ∈ range 11, ∑ b ∈ range 10, -ze a b*ex a b y*((1-un y (CP a) k^2)/‖y-CP a‖-ze a b*un y (CP a) k^2)
lemma dex {y a} (h : y≠CP a) (b k) : HasDerivAt (fun t : ℝ => ex a b (y+t•e3 k)) (-ze a b*ex a b y*un y (CP a) k) 0 :=
  (((dnorm h k).const_mul (-ze a b)).exp.const_mul (pc a b)).congr_deriv (by simp only [zero_smul,add_zero,ex]; /-> ⊢ pc a b * (rexp (-ze a b * ‖y - CP a‖) * (-ze a b * un y (CP a) k)) = -ze a b * (pc a b * rexp (-ze a b * ‖y - CP a‖)) * un y (CP a) k -/ ring)
lemma dph {y} (h : ∀ a, y≠CP a) (k) : HasDerivAt (fun t : ℝ => ph (y+t•e3 k)) (ph1 k y) 0 :=
  .fun_sum fun a _ => .fun_sum fun b _ => dex (h a) b k
lemma dph1 {y} (h : ∀ a, y≠CP a) (k) : HasDerivAt (fun t : ℝ => ph1 k (y+t•e3 k)) (ph2 k y) 0 :=
  .fun_sum fun a _ => .fun_sum fun b _ => (((dex (h a) b k).const_mul (-ze a b)).mul (dun (h a) k)).congr_deriv (by simp only [zero_smul,add_zero]; /-> ⊢ -ze a b * (-ze a b * ex a b y * un y (CP a) k) * un y (CP a) k + -ze a b * ex a b y * ((1 - un y (CP a) k ^ 2) / ‖y - CP a‖) = -ze a b * ex a b y * ((1 - un y (CP a) k ^ 2) / ‖y - CP a‖ - ze a b * un y (CP a) k ^ 2) -/ ring)
lemma LIe {f g} (h : LI f) (e : ∀ x, f x=g x) : LI g := funext e ▸ h
lemma hardy (p : ∀ y, 0<ph y) {f} (h : Sm f) (c : HasCompactSupport f) (i k) : ∃ d, HI volume d 0 ∧ ∀ x : X, d x ≤ fderiv ℝ f x (ev i k)^2+ph2 k (x i)/ph (x i)*f x^2 := by
  have cf := h.continuous
  --> cf : Continuous f
  have cD := dcont h (ev i k)
  --> cD : Continuous fun x => (fderiv ℝ f x) (ev i k)
  have ci : Continuous fun x : X => (ph (x i))⁻¹ := Continuous.inv₀ (by unfold ph ex; fun_prop) fun _ => (p _).ne'
  have ce (a b) : Continuous fun x : X => -ze a b*ex a b (x i) := by unfold ex; /-> ⊢ Continuous fun x => -ze a b * (pc a b * rexp (-ze a b * ‖x i - CP a‖)) -/ fun_prop
  have o : LI fun _ => 1 := locallyIntegrable_const 1
  --> o : LI fun x => 1
  have l1 {g} (l : LI g) : LI fun x => ph1 k (x i)/ph (x i)*g x := by
    have : LI fun x => ph1 k (x i)*g x := by
      simp only [ph1,Finset.sum_mul]
      --> ⊢ LI fun x => ∑ x_1 ∈ range 11, ∑ i_1 ∈ range 10, -ze x_1 i_1 * ex x_1 i_1 (x i) * un (x i) (CP x_1) k * g x
      exact locallyIntegrable_finset_sum _ fun a _ => locallyIntegrable_finset_sum _ fun b _ => LIe (LIc (ce a b) (LIu i (CP a) k l)) fun x => by ring
    exact LIe (LIc ci this) fun x => by ring
  have l2 : LI fun x => ph2 k (x i) := locallyIntegrable_finset_sum _ fun a _ => locallyIntegrable_finset_sum _ fun b _ => LIc (ce a b) (LIe ((LIn i (CP a)).sub (LIu i (CP a) k (LIu i (CP a) k ((LIn i (CP a)).add (locallyIntegrable_const (ze a b)))))) fun x => by simp only [Pi.sub_apply,Pi.add_apply]; /-> a : ℕ;  x✝¹ : a ∈ range 11;  b : ℕ;  x✝ : b ∈ range 10;  x : X  ⊢ 1 / ‖x i - CP a‖ - un (x i) (CP a) k * (un (x i) (CP a) k * (1 / ‖x i - CP a‖ + ze a b)) = (1 - un (x i) (CP a) k ^ 2) / ‖x i - CP a‖ - ze a b * un (x i) (CP a) k ^ 2 -/ ring)
  have l0 := l1 o
  --> l0 : LI fun x => ph1 k (x i) / ph (x i) * 1
  simp only [mul_one] at l0
  --> l0 : LI fun x => ph1 k (x i) / ph (x i)
  refine ⟨fun x => (ph2 k (x i)/ph (x i)-(ph1 k (x i)/ph (x i))^2)*f x^2+ph1 k (x i)/ph (x i)*(f x*(2*fderiv ℝ f x (ev i k))),?_,fun x => by nlinarith only [sq_nonneg (fderiv ℝ f x (ev i k)-ph1 k (x i)/ph (x i)*f x)]⟩
  --> ⊢ HI volume (fun x => (ph2 k (x i) / ph (x i) - (ph1 k (x i) / ph (x i)) ^ 2) * f x ^ 2 + ph1 k (x i) / ph (x i) * (f x * (2 * (fderiv ℝ f x) (ev i k)))) 0
  refine ibp (g := fun x => ph1 k (x i)/ph (x i)*f x^2) (ev i k) (LIi l0 (cf.pow 2) (cs2 c)) (Integrable.add (LIi (LIe ((LIc ci l2).sub (l1 l0)) fun x => by simp only [Pi.sub_apply]; ring) (cf.pow 2) (cs2 c)) (LIi l0 (cf.mul (continuous_const.mul cD)) c.mul_right)) (by unfold ph ph1 ph2 ex un; fun_prop) ?_
  obtain ⟨l,hl⟩ := exists_ne k
  --> l : Fin 3;  hl : l ≠ k  ⊢ (long)
  filter_upwards [ae_all_iff.2 fun a => aeC i l (CP a l)] with x hx s
  --> x : X;  hx : ∀ (i_1 : ℕ), (x i).ofLp l ≠ (CP i_1).ofLp l;  s : ℝ
  --> ⊢ HasDerivAt (fun t => ph1 k ((x + s • ev i k + t • ev i k) i) / ph ((x + s • ev i k + t • ev i k) i) * f (x + s • ev i k + t • ev i k) ^ 2) ((ph2 k ((x + s • ev i k) i) / ph ((x + s • ev i k) i) - (ph1 k ((x + s • ev i k) i) / ph ((x + s • ev i k) i)) ^ 2) * f (x + s • ev i k) ^ 2 + ph1 k ((x + s • ev i k) i) / ph ((x + s • ev i k) i) * (f (x + s • ev i k) * (2 * (fderiv ℝ f (x + s • ev i k)) (ev i k)))) 0
  have n (a) : (x+s•ev i k) i≠CP a := fun e => hx a (by rw [← e]; /-> a : ℕ;  e : (x + s • ev i k) i = CP a  ⊢ (x i).ofLp l = ((x + s • ev i k) i).ofLp l -/ simp [ev,e3,hl])
  generalize x+s•ev i k = y at n ⊢
  --> y : X;  n : ∀ (a : ℕ), y i ≠ CP a
  --> ⊢ HasDerivAt (fun t => ph1 k ((y + t • ev i k) i) / ph ((y + t • ev i k) i) * f (y + t • ev i k) ^ 2) ((ph2 k (y i) / ph (y i) - (ph1 k (y i) / ph (y i)) ^ 2) * f y ^ 2 + ph1 k (y i) / ph (y i) * (f y * (2 * (fderiv ℝ f y) (ev i k)))) 0
  simp only [show ∀ t : ℝ, (y+t•ev i k) i=y i+t•e3 k by simp [ev]]
  --> ⊢ HasDerivAt (fun t => ph1 k (y i + t • e3 k) / ph (y i + t • e3 k) * f (y + t • ev i k) ^ 2) … 0
  refine (((dph1 n k).fun_div (dph n k) (p _).ne').fun_mul ((dline h y (ev i k)).fun_pow 2)).congr_deriv ?_
  --> ⊢ (ph2 k (y i) * ph (y i + 0 • e3 k) - ph1 k (y i + 0 • e3 k) * ph1 k (y i)) / ph (y i + 0 • e3 k) ^ 2 * f (y + 0 • ev i k) ^ 2 + ph1 k (y i + 0 • e3 k) / ph (y i + 0 • e3 k) * (↑2 * f (y + 0 • ev i k) ^ (2 - 1) * (fderiv ℝ f y) (ev i k)) = … + …
  have := p (y i)
  --> this : 0 < ph (y i)
  simp only [zero_smul,add_zero]; norm_num; /-> ⊢ (ph2 k (y i) * ph (y i) - ph1 k (y i) * ph1 k (y i)) / ph (y i) ^ 2 * f y ^ 2 + ph1 k (y i) / ph (y i) * (2 * f y * (fderiv ℝ f y) (ev i k)) = … -/ field_simp
lemma lower (p : ∀ y, 0<ph y) {b} (hb : ∀ᵐ x : X, b+∑ i, (∑ k, ph2 k (x i))/ph (x i)/2 ≤ V x) {f} (h : Sm f) (c : HasCompactSupport f) (n : ∫ x, f x^2=1) : b ≤ ∫ x, (kin f x+V x*f x^2) := by
  choose d h1 h2 using hardy p h c
  --> d : Fin 16 → Fin 3 → X → ℝ;  h1 : ∀ (i : Fin 16) (k : Fin 3), HI volume (d i k) 0
  --> h2 : ∀ (i : Fin 16) (k : Fin 3) (x : X), d i k x ≤ (fderiv ℝ f x) (ev i k) ^ 2 + ph2 k (x i) / ph (x i) * f x ^ 2
  have := ((HI.sum Finset.univ fun i _ => HI.sum Finset.univ fun k _ => (h1 i k).div 2).add ((HI.of n one_ne_zero).mul b)).le (g := fun x => kin f x+V x*f x^2) ⟨(kinI h c).add (potI h c),rfl⟩ (hb.mono fun x hx => by
    --> x : X;  hx : b + ∑ i, (∑ k, ph2 k (x i)) / ph (x i) / 2 ≤ V x
    --> ⊢ ∑ i, ∑ i_1, d i i_1 x / 2 + b * f x ^ 2 ≤ kin f x + V x * f x ^ 2
    have a : ∑ i, ∑ k, d i k x/2 ≤ kin f x+(∑ i, (∑ k, ph2 k (x i))/ph (x i)/2)*f x^2 := by
      simp only [kin,Finset.sum_div,Finset.sum_mul,← Finset.sum_add_distrib]
      --> ⊢ ∑ i, ∑ k, d i k x / 2 ≤ ∑ x_1, ∑ x_2, ((fderiv ℝ f x) (ev x_1 x_2) ^ 2 / 2 + ph2 x_2 (x x_1) / ph (x x_1) / 2 * f x ^ 2)
      gcongr with i _ k
      --> i : Fin 16;  a✝¹ : i ∈ Finset.univ;  k : Fin 3;  a✝ : k ∈ Finset.univ
      --> ⊢ d i k x / 2 ≤ (fderiv ℝ f x) (ev i k) ^ 2 / 2 + ph2 k (x i) / ph (x i) / 2 * f x ^ 2
      linarith [h2 i k x]
    nlinarith [sq_nonneg (f x)])
  --> this : ∑ i, ∑ i, 0 / 2 + b * 1 ≤ ∫ (x : X), (fun x => kin f x + V x * f x ^ 2) x
  simpa using this
def th (n : ℕ) (t : ℝ) := ∫ u in (0:ℝ)..t, smoothTransition (n*u-1)
lemma thd (n t) : HasDerivAt (th n) (smoothTransition (n*t-1)) t :=
  (Continuous.integral_hasStrictDerivAt (f := fun u => smoothTransition (n*u-1)) (by fun_prop) 0 t).hasDerivAt
lemma ths (n) : ContDiff ℝ (⊤:ℕ∞) (th n) := by
  refine contDiff_infty_iff_deriv.2 ⟨fun t => (thd n t).differentiableAt,?_⟩
  rw [funext fun t => (thd n t).deriv]
  exact smoothTransition.contDiff.comp (by fun_prop)
lemma th0 {n : ℕ} {t : ℝ} (h : 0≤t) (k : n*t<1) : th n t=0 := by
  rw [th,intervalIntegral.integral_congr (g := fun _ => 0)]
  --> ⊢ ∫ (x : ℝ) in 0..t, 0 = 0
  · simp
  --> ⊢ Set.EqOn (fun u => (↑n * u - 1).smoothTransition) (fun x => 0) (Set.uIcc 0 t)
  intro u hu
  --> u : ℝ;  hu : u ∈ Set.uIcc 0 t  ⊢ (fun u => (↑n * u - 1).smoothTransition) u = (fun x => 0) u
  rw [Set.uIcc_of_le h] at hu
  --> hu : u ∈ Set.Icc 0 t
  exact smoothTransition.zero_of_nonpos (by nlinarith [hu.2,n.cast_nonneg (α := ℝ)])
lemma st1 (t) : ‖smoothTransition t‖ ≤ 1 := by rw [Real.norm_of_nonneg (smoothTransition.nonneg _)]; exact smoothTransition.le_one _
lemma thb (n t) : th n t^2 ≤ t^2 := by
  have : ‖th n t‖ ≤ 1*|t-0| := intervalIntegral.norm_integral_le_of_norm_le_const fun _ _ => st1 _
  simpa [sq_le_sq] using this
lemma thl {t : ℝ} (h : 0≤t) : Tendsto (th · t) atTop (𝓝 t) := …  -- left out, as it's proved elsewhere
abbrev Pm := Equiv.Perm (Fin 16)
def Sy (f : X → ℝ) := ∀ (σ : Pm) (x : X), f (x∘σ)=f x
def Lb (b : ℝ) := ∀ f, Sm f → HasCompactSupport f → Sy f → ∫ x, f x^2=1 → b ≤ ∫ x, (kin f x+V x*f x^2)
lemma Lb.scale {b f} (L : Lb b) (h : Sm f) (c : HasCompactSupport f) (s : Sy f) (p : 0<∫ x, f x^2) : b ≤ ((∫ x, kin f x)+∫ x, V x*f x^2)/∫ x, f x^2 := by
  obtain ⟨a,ha⟩ : ∃ a : ℝ, a^2=(∫ x, f x^2)⁻¹ := ⟨_,sq_sqrt (by positivity)⟩
  refine (L (fun x => a*f x) (contDiff_const.mul h) c.mul_left (fun σ x => by simp only [s σ x]) (by simp only [mul_pow,integral_const_mul,ha,inv_mul_cancel₀ p.ne'])).trans_eq ?_
  --> ⊢ ∫ (x : X), kin (fun x => a * f x) x + V x * (a * f x) ^ 2 = …
  rw [← integral_add (kinI h c) (potI h c),div_eq_inv_mul,← ha,← integral_const_mul]
  --> ⊢ … = ∫ (a_1 : X), a ^ 2 * (kin f a_1 + V a_1 * f a_1 ^ 2)
  congr 1; ext x
  --> x : X  ⊢ kin (fun x => a * f x) x + V x * (a * f x) ^ 2 = a ^ 2 * (kin f x + V x * f x ^ 2)
  simp only [kin,fderiv_const_mul (h.differentiable (by simp) x),ContinuousLinearMap.smul_apply,smul_eq_mul,mul_pow,mul_div_assoc,← Finset.mul_sum]; /-> ⊢ a ^ 2 * ∑ i, ∑ i_1, (fderiv ℝ f x) (ev i i_1) ^ 2 / 2 + V x * (a ^ 2 * f x ^ 2) = a ^ 2 * (∑ i, ∑ k, (fderiv ℝ f x) (ev i k) ^ 2 / 2 + V x * f x ^ 2) -/ ring
lemma Lb.dens {b t v : ℝ} {F G : X → ℝ} (L : Lb b) (h : Sm F) (s : Sy F) (p : ∀ x, 0≤F x) (z : Tendsto F (cocompact X) (𝓝 0))
    (h1 : HI volume F 1) (hv : HI volume (fun x => V x*F x) v) (hg : HI volume G t) (g0 : ∀ x, 0≤G x) (k : ∀ x, kin F x ≤ 4*F x*G x) : b ≤ t+v := by
  let f (n : ℕ) (x : X) := th n √(F x)
  have cF := h.continuous
  --> cF : Continuous F
  have loc (n : ℕ) {l : Filter X} (z : Tendsto F l (𝓝 0)) : f n =ᶠ[l] fun _ => 0 :=
    ((z.sqrt.const_mul (n:ℝ)).eventually_lt_const (u := 1) (by simp)).mono fun x hx => th0 (sqrt_nonneg _) hx
  --> loc : ∀ (n : ℕ) {l : Filter X}, Tendsto F l (𝓝 0) → f n =ᶠ[l] fun x => 0
  have sm (n) : Sm (f n) := contDiff_iff_contDiffAt.2 fun x => by
    --> n : ℕ;  x : X  ⊢ ContDiffAt ℝ (↑⊤) (f n) x
    by_cases e : F x=0
    --> e : F x = 0
    · exact contDiffAt_const.congr_of_eventuallyEq (loc n (cF.tendsto' x 0 e))
    --> e : ¬F x = 0
    · exact (ths n).contDiffAt.comp x (h.contDiffAt.sqrt e)
  have cs (n) : HasCompactSupport (f n) := by
    rw [hasCompactSupport_iff_eventuallyEq,coclosedCompact_eq_cocompact]; /-> ⊢ f n =ᶠ[cocompact X] 0 -/ exact loc n z
  have kk (n x) : kin (f n) x ≤ G x := by
    by_cases e : F x=0
    --> e : F x = 0
    · simpa [kin,(loc n (cF.tendsto' x 0 e)).fderiv_eq] using g0 x
    --> e : ¬F x = 0
    have d : HasFDerivAt (f n) _ x := (thd n _).comp_hasFDerivAt x ((h.differentiable (by simp) x).hasFDerivAt.sqrt e)
    --> d : HasFDerivAt (f n) ((↑n * √(F x) - 1).smoothTransition • (1 / (2 * √(F x))) • fderiv ℝ F x) x
    have q : 0<F x := (p x).lt_of_ne' e
    calc _ = smoothTransition (n*√(F x)-1)^2*(kin F x/(4*F x)) := by
          simp only [kin,d.fderiv,ContinuousLinearMap.smul_apply,smul_eq_mul,mul_pow,div_pow,sq_sqrt (p x),Finset.sum_div,Finset.mul_sum]
          --> ⊢ ∑ x_1, ∑ x_2, … * (1 ^ 2 / (2 ^ 2 * F x) * (fderiv ℝ F x) (ev x_1 x_2) ^ 2) / 2 = ∑ x_1, ∑ i, (↑n * √(F x) - 1).smoothTransition ^ 2 * ((fderiv ℝ F x) (ev x_1 i) ^ 2 / 2 / (4 * F x))
          congr! 2; /-> x✝¹ : Fin 16;  a✝¹ : x✝¹ ∈ Finset.univ;  x✝ : Fin 3;  a✝ : x✝ ∈ Finset.univ  ⊢ … * (1 ^ 2 / (2 ^ 2 * F x) * (fderiv ℝ F x) (ev x✝¹ x✝) ^ 2) / 2 = … * ((fderiv ℝ F x) (ev x✝¹ x✝) ^ 2 / 2 / (4 * F x)) -/ ring
      _ ≤ kin F x/(4*F x) := mul_le_of_le_one_left (by unfold kin; positivity) (pow_le_one₀ (smoothTransition.nonneg _) (smoothTransition.le_one _))
      _ ≤ _ := (div_le_iff₀' (by positivity)).2 (k x)
  have lim {W : X → ℝ} {a} (m : AEStronglyMeasurable W volume) (i : HI volume (fun x => W x*F x) a) : Tendsto (fun n => ∫ x, W x*f n x^2) atTop (𝓝 a) := by
    rw [← i.2]
    --> ⊢ Tendsto (fun n => ∫ (x : X), W x * f n x ^ 2) atTop (𝓝 (∫ (x : X), (fun x => W x * F x) x))
    refine tendsto_integral_of_dominated_convergence _ (fun n => m.mul ((sm n).continuous.pow 2).aestronglyMeasurable) i.1.norm (fun n => .of_forall fun x => ?_) (.of_forall fun x => ?_)
    --> n : ℕ;  x : X  ⊢ ‖W x * f n x ^ 2‖ ≤ ‖W x * F x‖
    · rw [norm_mul,norm_mul,Real.norm_of_nonneg (p x),Real.norm_of_nonneg (sq_nonneg _)]
      --> ⊢ ‖W x‖ * f n x ^ 2 ≤ ‖W x‖ * F x
      exact mul_le_mul_of_nonneg_left ((thb _ _).trans_eq (sq_sqrt (p x))) (norm_nonneg _)
    --> x : X  ⊢ Tendsto (fun n => W x * f n x ^ 2) atTop (𝓝 (W x * F x))
    · simpa only [sq_sqrt (p x)] using ((thl (sqrt_nonneg (F x))).pow 2).const_mul (W x)
  have l1 := lim aestronglyMeasurable_const (h1.mul 1)
  --> l1 : Tendsto (fun n => ∫ (x : X), 1 * f n x ^ 2) atTop (𝓝 (1 * 1))
  simp only [one_mul] at l1
  --> l1 : Tendsto (fun n => ∫ (x : X), f n x ^ 2) atTop (𝓝 1)
  rw [← div_one (t+v)]
  --> ⊢ b ≤ (t + v) / 1
  refine ge_of_tendsto (((lim LIV.aestronglyMeasurable hv).const_add t).div l1 one_ne_zero) ?_
  --> ⊢ ∀ᶠ (c : ℕ) in atTop, b ≤ ((fun x => t + ∫ (x_1 : X), V x_1 * f x x_1 ^ 2) / fun n => ∫ (x : X), f n x ^ 2) c
  filter_upwards [l1.eventually_const_lt one_pos] with n hn
  --> n : ℕ;  hn : 0 < ∫ (x : X), f n x ^ 2
  --> ⊢ b ≤ ((fun x => t + ∫ (x_1 : X), V x_1 * f x x_1 ^ 2) / fun n => ∫ (x : X), f n x ^ 2) n
  refine (L.scale (sm n) (cs n) (fun σ x => by simp only [f,s σ x]) hn).trans (div_le_div_of_nonneg_right ?_ hn.le)
  --> ⊢ (∫ (x : X), kin (f n) x) + ∫ (x : X), V x * f n x ^ 2 ≤ (fun x => t + ∫ (x_1 : X), V x_1 * f x x_1 ^ 2) n
  exact add_le_add (HI.le ⟨kinI (sm n) (cs n),rfl⟩ hg (.of_forall (kk n))) le_rfl
lemma Lb.fam {ι : Type} [Fintype ι] [Nonempty ι] {b t v : ℝ} (f : ι → X → ℝ) (L : Lb b) (h : ∀ i, Sm (f i)) (s : Sy fun x => ∑ i, f i x^2) (z : ∀ i, Tendsto (f i) (cocompact X) (𝓝 0))
    (h1 : ∀ i, HI volume (fun x => f i x^2) 1) (hv : ∀ i, HI volume (fun x => V x*f i x^2) v) (hg : ∀ i, HI volume (kin (f i)) t) : b ≤ t+v := by
  let c : ℝ := (Fintype.card ι:ℝ)⁻¹
  have c0 : 0≤c := by positivity
  have av {g : ι → X → ℝ} {a} (h : ∀ i, HI volume (g i) a) : HI volume (fun x => c*∑ i, g i x) a := ((HI.sum Finset.univ fun i _ => h i).mul c).eq (fun _ => rfl) (by simp [c])
  have sm : Sm fun x => c*∑ i, f i x^2 := contDiff_const.mul (ContDiff.sum fun i _ => (h i).pow 2)
  refine L.dens sm (fun σ x => congrArg (c*·) (s σ x)) (fun x => by positivity) (by simpa using (tendsto_finset_sum Finset.univ fun i _ => (z i).pow 2).const_mul c) (av h1) ((av hv).eq (fun x => by rw [← Finset.mul_sum]; ring) rfl) (av hg) (fun x => by unfold kin; positivity) fun x => ?_
  --> x : X  ⊢ kin (fun x => c * ∑ i, f i x ^ 2) x ≤ 4 * (c * ∑ i, f i x ^ 2) * (c * ∑ i, kin (f i) x)
  have e (u) : fderiv ℝ (fun x => c*∑ i, f i x^2) x u = c*(2*∑ i, f i x*fderiv ℝ (f i) x u) := by
    rw [(dline sm x u).unique ((HasDerivAt.fun_sum fun i _ => (dline (h i) x u).fun_pow 2).const_mul c)]
    --> ⊢ c * ∑ i, ↑2 * f i (x + 0 • u) ^ (2 - 1) * (fderiv ℝ (f i) x) u = c * (2 * ∑ i, f i x * (fderiv ℝ (f i) x) u)
    simp [Finset.mul_sum,mul_assoc]
  simp only [kin,e]
  --> ⊢ ∑ x_1, ∑ x_2, (c * (2 * ∑ i, f i x * (fderiv ℝ (f i) x) (ev x_1 x_2))) ^ 2 / 2 ≤ 4 * (c * ∑ i, f i x ^ 2) * (c * ∑ i, ∑ i_1, ∑ k, (fderiv ℝ (f i) x) (ev i_1 k) ^ 2 / 2)
  rw [← mul_assoc _ c (∑ i : ι, ∑ j : Fin 16, _),Finset.sum_comm (s := (Finset.univ : Finset ι)),Finset.mul_sum (Finset.univ : Finset (Fin 16))]
  --> ⊢ … ≤ ∑ i, 4 * (c * ∑ i, f i x ^ 2) * c * ∑ x_1, ∑ k, (fderiv ℝ (f x_1) x) (ev i k) ^ 2 / 2
  refine Finset.sum_le_sum fun j _ => ?_
  --> j : Fin 16;  x✝ : j ∈ Finset.univ
  --> ⊢ ∑ x_1, (c * (2 * ∑ i, f i x * (fderiv ℝ (f i) x) (ev j x_1))) ^ 2 / 2 ≤ 4 * (c * ∑ i, f i x ^ 2) * c * ∑ x_1, ∑ k, (fderiv ℝ (f x_1) x) (ev j k) ^ 2 / 2
  rw [Finset.sum_comm,Finset.mul_sum (Finset.univ : Finset (Fin 3))]
  --> ⊢ … ≤ ∑ i, 4 * (c * ∑ i, f i x ^ 2) * c * ∑ x_1, (fderiv ℝ (f x_1) x) (ev j i) ^ 2 / 2
  refine Finset.sum_le_sum fun k _ => ?_
  --> k : Fin 3;  x✝ : k ∈ Finset.univ
  --> ⊢ (c * (2 * ∑ i, f i x * (fderiv ℝ (f i) x) (ev j k))) ^ 2 / 2 ≤ 4 * (c * ∑ i, f i x ^ 2) * c * ∑ x_1, (fderiv ℝ (f x_1) x) (ev j k) ^ 2 / 2
  rw [← Finset.sum_div]
  --> ⊢ … ≤ 4 * (c * ∑ i, f i x ^ 2) * c * ((∑ i, (fderiv ℝ (f i) x) (ev j k) ^ 2) / 2)
  nlinarith only [mul_le_mul_of_nonneg_left (Finset.sum_mul_sq_le_sq_mul_sq Finset.univ (f · x) (fun i => fderiv ℝ (f i) x (ev j k))) (sq_nonneg c)]
lemma Vs : Sy V := fun σ x => by
  --> ⊢ V (x ∘ ⇑σ) = V x
  unfold V; congr 1
  --> ⊢ ∑ i, ((∑ j, 1 / ‖(x ∘ ⇑σ) i - (x ∘ ⇑σ) j‖) / 2 - ∑ a ∈ range 11, ↑(ZZ a) * (1 / ‖(x ∘ ⇑σ) i - CP a‖)) = ∑ i, ((∑ j, 1 / ‖x i - x j‖) / 2 - ∑ a ∈ range 11, ↑(ZZ a) * (1 / ‖x i - CP a‖))
  refine Fintype.sum_equiv σ _ _ fun i => ?_
  --> i : Fin 16
  --> ⊢ … - … = (∑ j, 1 / ‖x (σ i) - x j‖) / 2 - ∑ a ∈ range 11, ↑(ZZ a) * (1 / ‖x (σ i) - CP a‖)
  simp only [Function.comp,Equiv.sum_comp σ (fun j => 1/‖x (σ i)-x j‖)]
lemma Lb.any {b t v : ℝ} {f} (L : Lb b) (h : Sm f) (z : Tendsto f (cocompact X) (𝓝 0))
    (h1 : HI volume (fun x => f x^2) 1) (hv : HI volume (fun x => V x*f x^2) v) (hg : HI volume (kin f) t) : b ≤ t+v := by
  have pe (σ : Pm) {g : X → ℝ} {a} (h : HI volume g a) : HI volume (fun x : X => g (x∘σ)) a := by
    have m := (volume_measurePreserving_piCongrLeft (fun _ : Fin 16 => Space) σ).symm
    --> m : MeasurePreserving (⇑(MeasurableEquiv.piCongrLeft (fun x => Space) σ).symm) volume volume
    exact ⟨m.integrable_comp_of_integrable h.1,(m.integral_comp' g).trans h.2⟩
  have sm (σ : Pm) : Sm fun x => f (x∘σ) := h.comp (contDiff_pi.2 fun i => contDiff_apply ℝ Space (σ i))
  obtain ⟨I⟩ := nonempty_fintype Pm
  --> I : Fintype Pm
  refine L.fam (fun (σ : Pm) x => f (x∘σ)) sm (fun σ x => Fintype.sum_equiv (Equiv.mulLeft σ) _ _ fun _ => rfl) (fun σ => z.comp (Homeomorph.piCongrLeft (Y := fun _ : Fin 16 => Space) σ).symm.isClosedEmbedding.tendsto_cocompact) (fun σ => pe σ h1) (fun σ => (pe σ hv).eq (fun x => by rw [Vs]) rfl) fun σ => (pe σ hg).eq (fun x => ?_) rfl
  --> σ : Pm;  x : X  ⊢ kin f (x ∘ ⇑σ) = kin (fun x => f (x ∘ ⇑σ)) x
  refine Fintype.sum_equiv σ _ _ fun i => Finset.sum_congr rfl fun k _ => ?_
  --> i : Fin 16;  k : Fin 3;  x✝ : k ∈ Finset.univ
  --> ⊢ (fderiv ℝ f (x ∘ ⇑σ)) (ev i k) ^ 2 / 2 = (fderiv ℝ (fun x => f (x ∘ ⇑σ)) x) (ev (σ i) k) ^ 2 / 2
  have d := dline (sm σ) x (ev (σ i) k)
  --> d : HasDerivAt (fun t => f ((x + t • ev (σ i) k) ∘ ⇑σ)) ((fderiv ℝ (fun x => f (x ∘ ⇑σ)) x) (ev (σ i) k)) 0
  have e (t : ℝ) : (x+t•ev (σ i) k)∘σ=x∘σ+t•ev i k := by funext j; /-> j : Fin 16  ⊢ ((x + t • ev (σ i) k) ∘ ⇑σ) j = (x ∘ ⇑σ + t • ev i k) j -/ simp [ev,Pi.single_apply]
  simp only [e] at d
  --> d : HasDerivAt (fun t => f (x ∘ ⇑σ + t • ev i k)) ((fderiv ℝ (fun x => f (x ∘ ⇑σ)) x) (ev (σ i) k)) 0
  rw [d.unique (dline h _ _)]
def BP (a : ℕ) : Space := WithLp.toLp 2 fun k => bp a k
def orb (i : Fin 16) (y : Space) := ∑ a ∈ range 58, co i a*H (bs a) (BP a) y
def dorb (i : Fin 16) (y : Space) (k) := ∑ a ∈ range 58, co i a*dH (bs a) (BP a) y k
def tri (x : X) := ∏ i, orb i (x i)
lemma orbs (i) : ContDiff ℝ (⊤:ℕ∞) (orb i) := ContDiff.sum fun _ _ => contDiff_const.mul ((((contDiff_const.sub contDiff_id).norm_sq ℝ).neg.div_const _).exp.div_const _)
lemma tris : Sm tri := contDiff_prod fun i _ => (orbs i).comp (contDiff_apply ℝ Space i)
lemma bde (a b) : ‖BP a-BP b‖^2=bd a b := by simp [n3,bd,BP,Finset.sum_range_succ]
lemma SSe (a b) : H (bs a+bs b) (BP a) (BP b)=SS a b := by simp only [H,SS,HH,bde]
lemma dtri (x i k) : fderiv ℝ tri x (ev i k)=dorb i (x i) k*∏ j ∈ Finset.univ.erase i, orb j (x j) := by
  have d : HasDerivAt (fun t : ℝ => orb i (x i+t•e3 k)) (dorb i (x i) k) 0 := by
    refine .fun_sum fun a _ => .const_mul _ ?_
    --> a : ℕ;  x✝ : a ∈ range 58
    --> ⊢ HasDerivAt (fun t => H (bs a) (BP a) (x i + t • e3 k)) (dH (bs a) (BP a) (x i) k) 0
    simp only [dH,H,norm_sub_rev (BP a)]
    --> ⊢ HasDerivAt (fun t => rexp (-‖x i + t • e3 k - BP a‖ ^ 2 / bs a) / √(π * bs a) ^ 3) (2 * ((BP a).ofLp k - (x i).ofLp k) / bs a * (rexp (-‖x i - BP a‖ ^ 2 / bs a) / √(π * bs a) ^ 3)) 0
    refine (((dsq (x i) (BP a) k).fun_neg.div_const _).exp.div_const _).congr_deriv ?_
    --> ⊢ rexp (-‖x i + 0 • e3 k - BP a‖ ^ 2 / bs a) * (-(2 * ((x i).ofLp k - (BP a).ofLp k)) / bs a) / √(π * bs a) ^ 3 = … * …
    simp only [zero_smul,add_zero]; /-> ⊢ rexp (-‖x i - BP a‖ ^ 2 / bs a) * … / √(π * bs a) ^ 3 = … -/ ring
  refine (dline tris x _).unique ((d.mul_const _).congr_of_eventuallyEq (.of_forall fun t => ?_))
  --> t : ℝ  ⊢ (fun t => tri (x + t • ev i k)) t = (fun y => orb i (x i + y • e3 k) * …) t
  simp only [tri]
  --> ⊢ ∏ i_1, orb i_1 ((x + t • ev i k) i_1) = orb i (x i + t • e3 k) * ∏ j ∈ Finset.univ.erase i, orb j (x j)
  rw [← Finset.mul_prod_erase _ _ (Finset.mem_univ i)]
  --> ⊢ orb i ((x + t • ev i k) i) * ∏ x_1 ∈ Finset.univ.erase i, orb x_1 ((x + t • ev i k) x_1) = …
  exact congrArg₂ _ (by simp [ev]) (Finset.prod_congr rfl fun j h => by simp [ev,Finset.ne_of_mem_erase h])
lemma triz (hs : ∀ a ∈ range 58, 0<bs a) : Tendsto tri (cocompact X) (𝓝 0) := by
  have z (i) : Tendsto (orb i) (cocompact Space) (𝓝 0) := by
    have := tendsto_finset_sum (range 58) fun a ha => ((tendsto_exp_neg_atTop_nhds_zero.comp (((tendsto_pow_atTop two_ne_zero).comp (tendsto_dist_left_cocompact_atTop (BP a))).atTop_div_const (hs a ha))).div_const (√(π*bs a)^3)).const_mul (co i.val a)
    --> this : Tendsto (fun b => ∑ c ∈ range 58, co (↑i) c * (((fun x => rexp (-x)) ∘ fun x => ((fun x => x ^ 2) ∘ dist (BP c)) x / bs c) b / √(π * bs c) ^ 3)) (cocompact Space) (𝓝 (∑ c ∈ range 58, co (↑i) c * (0 / √(π * bs c) ^ 3)))
    unfold orb
    --> ⊢ Tendsto (fun y => ∑ a ∈ range 58, co (↑i) a * H (bs a) (BP a) y) (cocompact Space) (𝓝 0)
    simpa [H,dist_eq_norm,neg_div] using this
  have b (i) : ∃ C, ∀ y, ‖orb i y‖≤C := ⟨_,(ZeroAtInftyContinuousMap.toBCF ⟨⟨orb i,(orbs i).continuous⟩,z i⟩).norm_coe_le_norm⟩
  choose C hC using b
  --> C : Fin 16 → ℝ;  hC : ∀ (i : Fin 16) (y : Space), ‖orb i y‖ ≤ C i
  rw [← Filter.coprodᵢ_cocompact,Filter.coprodᵢ,tendsto_iSup]
  --> ⊢ ∀ (i : Fin 16), Tendsto tri (comap (Function.eval i) (cocompact Space)) (𝓝 0)
  intro i
  --> i : Fin 16
  refine squeeze_zero_norm (a := fun x : X => ‖orb i (x i)‖*∏ j ∈ Finset.univ.erase i, C j) (fun x => ?_) ?_
  --> x : X  ⊢ ‖tri x‖ ≤ ‖orb i (x i)‖ * ∏ j ∈ Finset.univ.erase i, C j
  · rw [tri,norm_prod,← Finset.mul_prod_erase _ _ (Finset.mem_univ i)]; gcongr; /-> x : Fin 16;  a✝ : x ∈ Finset.univ.erase i  ⊢ ‖orb x (x✝ x)‖ ≤ C x -/ apply hC
  --> ⊢ Tendsto (fun x => ‖orb i (x i)‖ * ∏ j ∈ Finset.univ.erase i, C j) … (𝓝 0)
  · simpa using ((z i).comp (tendsto_comap (f := fun x : X => x i))).norm.mul_const (∏ j ∈ Finset.univ.erase i, C j)
lemma upper (hs : ∀ a ∈ range 58, 0<bs a) (hn : ∀ i<16, 0<nm i) {b} (L : Lb b) :
    b ≤ ∑ i ∈ range 16, ek i+(∑ i ∈ range 16, ((∑ j ∈ range 16, if i=j then 0 else ee i j)/2-∑ c ∈ range 11, ZZ c*ea i c)+en) := by
  have o (i) : HI volume (fun y => orb i y^2) 1 := by
    refine (HI.sum _ fun a ha => HI.sum _ fun b hb => (Hc (hs a ha) (hs b hb) (BP a) (BP b)).mul (co i a*co i b)).eq (fun x => ?_) ?_
    --> x : Space
    --> ⊢ ∑ i_1 ∈ range 58, ∑ i_2 ∈ range 58, co (↑i) i_1 * co (↑i) i_2 * (H (bs i_1) (BP i_1) x * H (bs i_2) (BP i_2) x) = orb i x ^ 2
    · rw [sq,orb,Finset.sum_mul_sum]; congr! 2; /-> x✝¹ : ℕ;  a✝¹ : x✝¹ ∈ range 58;  x✝ : ℕ;  a✝ : x✝ ∈ range 58  ⊢ co (↑i) x✝¹ * co (↑i) x✝ * (H (bs x✝¹) (BP x✝¹) x * H (bs x✝) (BP x✝) x) = co (↑i) x✝¹ * H (bs x✝¹) (BP x✝¹) x * (co (↑i) x✝ * H (bs x✝) (BP x✝) x) -/ ring
    --> ⊢ ∑ i_1 ∈ range 58, ∑ i_2 ∈ range 58, co (↑i) i_1 * co (↑i) i_2 * H (bs i_1 + bs i_2) (BP i_1) (BP i_2) = 1
    · simp only [SSe,co,div_mul_div_comm,mul_self_sqrt (hn i i.2).le]
      --> ⊢ ∑ x ∈ range 58, ∑ x_1 ∈ range 58, bc (↑i) x * bc (↑i) x_1 / nm ↑i * SS x x_1 = 1
      simp only [div_mul_eq_mul_div,← Finset.sum_div]
      --> ⊢ (∑ i_1 ∈ range 58, ∑ i_2 ∈ range 58, bc (↑i) i_1 * bc (↑i) i_2 * SS i_1 i_2) / nm ↑i = 1
      exact div_self (hn i i.2).ne'
  have M : Mix (range 58 ×ˢ range 58) (fun i p => mm i p.1 p.2) (fun p => ww p.1 p.2) (fun p => mid (bs p.1) (bs p.2) (BP p.1) (BP p.2)) (fun i y => orb i y^2) := by
    refine ⟨fun p h => ?_,fun i x => ?_,fun _ _ => sq_nonneg _,o⟩
    --> p : ℕ × ℕ;  h : p ∈ range 58 ×ˢ range 58  ⊢ 0 < ww p.1 p.2
    · rw [Finset.mem_product] at h
      --> h : p.1 ∈ range 58 ∧ p.2 ∈ range 58
      have := hs _ h.1; have := hs _ h.2; unfold ww; /-> this✝ : 0 < bs p.1;  this : 0 < bs p.2  ⊢ 0 < bs p.1 * bs p.2 / (bs p.1 + bs p.2) -/ positivity
    --> i : Fin 16;  x : Space
    --> ⊢ orb i x ^ 2 = ∑ p ∈ range 58 ×ˢ range 58, mm (↑i) p.1 p.2 * H (ww p.1 p.2) (mid (bs p.1) (bs p.2) (BP p.1) (BP p.2)) x
    · rw [sq,orb,Finset.sum_mul_sum,Finset.sum_product]
      --> ⊢ ∑ i_1 ∈ range 58, ∑ j ∈ range 58, co (↑i) i_1 * H (bs i_1) (BP i_1) x * (co (↑i) j * H (bs j) (BP j) x) = ∑ x_1 ∈ range 58, ∑ y ∈ range 58, mm ↑i (x_1, y).1 (x_1, y).2 * H (ww (x_1, y).1 (x_1, y).2) (mid (bs (x_1, y).1) (bs (x_1, y).2) (BP (x_1, y).1) (BP (x_1, y).2)) x
      refine Finset.sum_congr rfl fun a ha => Finset.sum_congr rfl fun b hb => ?_
      --> L : Lb b✝;  a : ℕ;  ha : a ∈ range 58;  b : ℕ;  hb : b ∈ range 58
      --> ⊢ co (↑i) a * H (bs a) (BP a) x * (co (↑i) b * H (bs b) (BP b) x) = mm ↑i (a, b).1 (a, b).2 * H (ww (a, b).1 (a, b).2) (mid (bs (a, b).1) (bs (a, b).2) (BP (a, b).1) (BP (a, b).2)) x
      rw [mul_mul_mul_comm,Hm (hs a ha) (hs b hb),SSe,← mul_assoc]; /-> ⊢ co (↑i) a * co (↑i) b * SS a b * H (bs a * bs b / (bs a + bs b)) (mid (bs a) (bs b) (BP a) (BP b)) x = … -/ rfl
  have k (i : Fin 16) : HI volume (fun y => ∑ k, dorb i y k^2/2) (ek i) := by
    refine (HI.sum _ fun a ha => HI.sum _ fun b hb => (Hk (hs a ha) (hs b hb) (BP a) (BP b)).mul (co i a*co i b)).eq (fun x => ?_) ?_
    --> x : Space
    --> ⊢ ∑ i_1 ∈ range 58, ∑ i_2 ∈ range 58, co (↑i) i_1 * co (↑i) i_2 * ∑ k, dH (bs i_1) (BP i_1) x k * dH (bs i_2) (BP i_2) x k / 2 = ∑ k, dorb i x k ^ 2 / 2
    · simp only [Fin.sum_univ_three,sq,dorb,Finset.sum_mul_sum,Finset.sum_div,← Finset.sum_add_distrib]; congr! 2; /-> x✝¹ : ℕ;  a✝¹ : x✝¹ ∈ range 58;  x✝ : ℕ;  a✝ : x✝ ∈ range 58  ⊢ (long) -/ ring
    --> ⊢ ∑ i_1 ∈ range 58, ∑ i_2 ∈ range 58, co (↑i) i_1 * co (↑i) i_2 * (H (bs i_1 + bs i_2) (BP i_1) (BP i_2) * (3 / (bs i_1 + bs i_2) - 2 * ‖BP i_1 - BP i_2‖ ^ 2 / (bs i_1 + bs i_2) ^ 2)) = ek ↑i
    · simp only [SSe,bde,ek,mm,mul_assoc,Nat.cast_ofNat]
  refine L.any tris (triz hs) ((HI.pi o).eq (fun x => Finset.prod_pow ..) (by simp)) (M.pot.eq (fun x => by rw [Finset.prod_pow,mul_comm,tri]) ?_) ?_
  --> ⊢ ∑ i, ((∑ j, if i = j then 0 else ∑ p ∈ range 58 ×ˢ range 58, mm (↑i) p.1 p.2 * ∑ q ∈ range 58 ×ˢ range 58, mm (↑j) q.1 q.2 * K (ww p.1 p.2 + ww q.1 q.2) (mid (bs p.1) (bs p.2) (BP p.1) (BP p.2)) (mid (bs q.1) (bs q.2) (BP q.1) (BP q.2))) / 2 - ∑ a ∈ range 11, ↑(ZZ a) * ∑ p ∈ range 58 ×ˢ range 58, mm (↑i) p.1 p.2 * K (ww p.1 p.2) (mid (bs p.1) (bs p.2) (BP p.1) (BP p.2)) (CP a)) + en = … + en
  · simp only [Finset.sum_range (n := 16),Fin.val_inj,Finset.sum_product,ee,ea,JJ,GG,K,n3,Finset.sum_range (n := 3),Fin.sum_univ_three,PiLp.sub_apply,mid,BP,CP,Numerics.wp]
  --> ⊢ HI volume (kin tri) (∑ i ∈ range 16, ek i)
  rw [Finset.sum_range]
  --> ⊢ HI volume (kin tri) (∑ i, ek ↑i)
  refine HI.sum _ fun i _ => (HI.pi (r := fun j y => if j=i then ∑ k, dorb i y k^2/2 else orb j y^2) (a := fun j => if j=i then ek i else 1) fun j => ?_).eq (fun x => ?_) (by simp)
  --> i : Fin 16;  x✝ : i ∈ Finset.univ;  j : Fin 16
  --> ⊢ HI volume (fun y => if j = i then ∑ k, dorb i y k ^ 2 / 2 else orb j y ^ 2) (if j = i then ek ↑i else 1)
  · split_ifs; /-> h✝ : j = i  ⊢ HI volume (fun y => ∑ k, dorb i y k ^ 2 / 2) (ek ↑i) -/ exacts [k i,o j]
  --> i : Fin 16;  x✝ : i ∈ Finset.univ;  x : X
  --> ⊢ (∏ i_1, if i_1 = i then ∑ k, dorb i (x i_1) k ^ 2 / 2 else orb i_1 (x i_1) ^ 2) = ∑ k, (fderiv ℝ tri x) (ev i k) ^ 2 / 2
  rw [← Finset.mul_prod_erase _ _ (Finset.mem_univ i),if_pos rfl,Finset.prod_congr rfl fun j h => if_neg (Finset.ne_of_mem_erase h),Finset.prod_pow,Finset.sum_mul]
  --> ⊢ ∑ i_1, dorb i (x i) i_1 ^ 2 / 2 * (∏ x_1 ∈ Finset.univ.erase i, orb x_1 (x x_1)) ^ 2 = …
  refine Finset.sum_congr rfl fun k _ => ?_
  --> k : Fin 3;  x✝ : k ∈ Finset.univ  ⊢ dorb i (x i) k ^ 2 / 2 * … = (fderiv ℝ tri x) (ev i k) ^ 2 / 2
  rw [dtri]; /-> ⊢ … = (dorb i (x i) k * ∏ j ∈ Finset.univ.erase i, orb j (x j)) ^ 2 / 2 -/ ring
def rd (y : Space) (a : ℕ) := ‖y-CP a‖
def LL (y : Space) (a : ℕ) := fP 1 a (rd y a)/rd y a-fP 2 a (rd y a)/2
def WW (s : ℕ) (y : Space) (a : ℕ) := fU 1 s a (rd y a)-fU (-1) s a (rd y a)-ZZ a/rd y a
def Good (s : ℕ) (y : Space) := 0 ≤ ∑ a ∈ range 11, LL y a+(∑ a ∈ range 11, WW s y a-se s)*∑ a ∈ range 11, fP 0 a (rd y a)
lemma phe (y) : ∑ a ∈ range 11, fP 0 a (rd y a)=ph y := by simp only [fP,ph,ex,rd,pow_zero,mul_one]
lemma lap {y} (h : ∀ a, 0<rd y a) : ∑ k, ph2 k y = -2*∑ a ∈ range 11, LL y a := by
  simp only [Fin.sum_univ_three,ph2,LL,fP,Finset.sum_div,← Finset.sum_sub_distrib,← Finset.sum_add_distrib,Finset.mul_sum]
  refine Finset.sum_congr rfl fun a _ => Finset.sum_congr rfl fun b _ => ?_
  --> a : ℕ;  x✝¹ : a ∈ range 11;  b : ℕ;  x✝ : b ∈ range 10
  --> ⊢ -ze a b * ex a b y * ((1 - un y (CP a) 0 ^ 2) / ‖y - CP a‖ - ze a b * un y (CP a) 0 ^ 2) + -ze a b * ex a b y * ((1 - un y (CP a) 1 ^ 2) / ‖y - CP a‖ - ze a b * un y (CP a) 1 ^ 2) + -ze a b * ex a b y * ((1 - un y (CP a) 2 ^ 2) / ‖y - CP a‖ - ze a b * un y (CP a) 2 ^ 2) = -2 * (pc a b * ze a b ^ 1 * rexp (-ze a b * rd y a) / rd y a - pc a b * ze a b ^ 2 * rexp (-ze a b * rd y a) / 2)
  have p : 0<‖y-CP a‖ := h a
  have : un y (CP a) 0^2=1-un y (CP a) 1^2-un y (CP a) 2^2 := by
    unfold un; field_simp; simp only [n3,PiLp.sub_apply]; /-> ⊢ (y.ofLp 0 - (CP a).ofLp 0) ^ 2 = (y.ofLp 0 - (CP a).ofLp 0) ^ 2 + (y.ofLp 1 - (CP a).ofLp 1) ^ 2 + (y.ofLp 2 - (CP a).ofLp 2) ^ 2 - (y.ofLp 1 - (CP a).ofLp 1) ^ 2 - (y.ofLp 2 - (CP a).ofLp 2) ^ 2 -/ ring
  simp only [this,ex,rd]; /-> ⊢ -ze a b * (pc a b * rexp (-ze a b * ‖y - CP a‖)) * ((1 - (1 - un y (CP a) 1 ^ 2 - un y (CP a) 2 ^ 2)) / ‖y - CP a‖ - ze a b * (1 - un y (CP a) 1 ^ 2 - un y (CP a) 2 ^ 2)) + -ze a b * (pc a b * rexp (-ze a b * ‖y - CP a‖)) * … + -ze a b * (pc a b * rexp (-ze a b * ‖y - CP a‖)) * … = -2 * (pc a b * ze a b ^ 1 * rexp (-ze a b * ‖y - CP a‖) / ‖y - CP a‖ - pc a b * ze a b ^ 2 * rexp (-ze a b * ‖y - CP a‖) / 2) -/ ring
lemma spl {o} (h : o<11) (f : ℕ → ℝ) : ∑ a ∈ range 11, f a=(∑ a ∈ range 11, if a=o then 0 else f a)+f o := by
  have : f o=∑ a ∈ range 11, if a=o then f a else 0 := by simp [h]
  rw [this,← Finset.sum_add_distrib]; congr! 1; /-> a✝ : x✝ ∈ range 11  ⊢ f x✝ = (if x✝ = o then 0 else f x✝) + if x✝ = o then f x✝ else 0 -/ split_ifs <;> simp
lemma radok {s o l w p q r} (d) : ∀ i j, rad d s o l w p q i j=1 → rr i≤r → r≤rr j → ∃ i j, 0<Numerics.val s o l w p q i j ∧ rr i≤r ∧ r≤rr j := by
  induction d with
  --> ⊢ ∀ (i j : ℕ), rad 0 s o l w p q i j = 1 → …
  | zero => intro i j h; rw [rad] at h; /-> i j : ℕ;  h : (if 0 = 0 then 0 else if 0 < val s o l w p q i j then 1 else if i + 1 < j ∧ rad (0 - 1) s o l w p q i ((i + j) / 2) = 1 ∧ rad (0 - 1) s o l w p q ((i + j) / 2) j = 1 then 1 else 0) = 1 -/ simp at h
  | succ d ih =>
    --> ih : ∀ (i j : ℕ), rad d s o l w p q i j = 1 → rr i ≤ r → r ≤ rr j → ∃ i j, 0 < val s o l w p q i j ∧ rr i ≤ r ∧ r ≤ rr j
    --> ⊢ ∀ (i j : ℕ), rad (d + 1) s o l w p q i j = 1 → …
    intro i j h a b
    --> i j : ℕ;  h : rad (d + 1) s o l w p q i j = 1;  a : rr i ≤ r;  b : r ≤ rr j
    rw [rad,if_neg (by omega)] at h
    --> h : (if 0 < val s o l w p q i j then 1 else if i + 1 < j ∧ rad (d + 1 - 1) s o l w p q i ((i + j) / 2) = 1 ∧ rad (d + 1 - 1) s o l w p q ((i + j) / 2) j = 1 then 1 else 0) = 1
    split_ifs at h with u v
    --> u : 0 < val s o l w p q i j;  h : 1 = 1
    · exact ⟨i,j,u,a,b⟩
    --> u : ¬0 < val s o l w p q i j
    --> v : i + 1 < j ∧ rad (d + 1 - 1) s o l w p q i ((i + j) / 2) = 1 ∧ rad (d + 1 - 1) s o l w p q ((i + j) / 2) j = 1
    --> h : 1 = 1
    rcases le_total r (rr ((i+j)/2)) with c|c
    --> c : r ≤ rr ((i + j) / 2)
    exacts [ih _ _ v.2.1 a c,ih _ _ v.2.2 c b]
def In (t : ℝ) (x h : ℕ) := x ≤ t*128000+16777216 ∧ t*128000+16777216 ≤ x+h
lemma In.d {t x h} (I : In t x h) (a k) : dl x h (cn a k) ≤ (128000*(t-cp a k))^2 ∧ (128000*(t-cp a k))^2 ≤ dh x h (cn a k) := by
  have e (a b : ℕ) : ((a-b:ℕ):ℝ)=max ((a:ℝ)-b) 0 := by rcases le_total a b with h|h <;> simp [h]
  rw [← sq_abs]
  --> ⊢ ↑(dl x h (cn a k)) ≤ |128000 * (t - cp a k)| ^ 2 ∧ |128000 * (t - cp a k)| ^ 2 ≤ ↑(dh x h (cn a k))
  have u := le_abs_self (128000*(t-cp a k))
  --> u : 128000 * (t - cp a k) ≤ |128000 * (t - cp a k)|
  have v := neg_abs_le (128000*(t-cp a k))
  --> v : -|128000 * (t - cp a k)| ≤ 128000 * (t - cp a k)
  have c : cp a k=((cn a k:ℝ)-16777216)/128000 := rfl
  obtain ⟨i,j⟩ := I
  --> i : ↑x ≤ t * 128000 + 16777216;  j : t * 128000 + 16777216 ≤ ↑x + ↑h
  simp only [dl,dh,Nat.cast_pow,Nat.cast_max,e,Nat.cast_add]
  --> ⊢ max (max (↑x - ↑(cn a k)) 0) (max (↑(cn a k) - (↑x + ↑h)) 0) ^ 2 ≤ |128000 * (t - cp a k)| ^ 2 ∧ |128000 * (t - cp a k)| ^ 2 ≤ max (max (↑x + ↑h - ↑(cn a k)) 0) (max (↑(cn a k) - ↑x) 0) ^ 2
  constructor <;> apply pow_le_pow_left₀ (by positivity)
  --> ⊢ max (max (↑x - ↑(cn a k)) 0) (max (↑(cn a k) - (↑x + ↑h)) 0) ≤ |128000 * (t - cp a k)|
  · refine max_le (max_le ?_ ?_) (max_le ?_ ?_) <;> linarith
  --> ⊢ |128000 * (t - cp a k)| ≤ max (max (↑x + ↑h - ↑(cn a k)) 0) (max (↑(cn a k) - ↑x) 0)
  · exact abs_le'.2 ⟨le_max_of_le_left (le_max_of_le_left (by linarith)),le_max_of_le_right (le_max_of_le_left (by linarith))⟩
lemma In.half {t x} {d : ℕ} (I : In t x (2^(d+1))) : ∃ b<2, In t (x+b*2^d) (2^d) := by
  unfold In at *
  --> I : ↑x ≤ t * 128000 + 16777216 ∧ t * 128000 + 16777216 ≤ ↑x + ↑(2 ^ (d + 1))
  --> ⊢ ∃ b < 2, ↑(x + b * 2 ^ d) ≤ t * 128000 + 16777216 ∧ t * 128000 + 16777216 ≤ ↑(x + b * 2 ^ d) + ↑(2 ^ d)
  push_cast [pow_succ] at *
  --> I : ↑x ≤ t * 128000 + 16777216 ∧ t * 128000 + 16777216 ≤ ↑x + 2 ^ d * 2
  --> ⊢ ∃ b < 2, ↑x + ↑b * 2 ^ d ≤ t * 128000 + 16777216 ∧ t * 128000 + 16777216 ≤ ↑x + ↑b * 2 ^ d + 2 ^ d
  rcases le_total (t*128000+16777216) (x+2^d) with h|h
  --> h : t * 128000 + 16777216 ≤ ↑x + 2 ^ d
  · exact ⟨0,by simp,by simpa using I.1,by simpa using h⟩
  --> h : ↑x + 2 ^ d ≤ t * 128000 + 16777216
  · exact ⟨1,by simp,by simpa using h,by push_cast; /-> ⊢ t * 128000 + 16777216 ≤ ↑x + 1 * 2 ^ d + 2 ^ d -/ linarith [I.2]⟩
lemma cde (a b) : ‖CP a-CP b‖^2=cd a b := by simp [n3,cd,CP,Finset.sum_range_succ]
section
variable (F : Facts)
include F
lemma fPm {a} (h : a<11) (n) {r t} (e : r≤t) : fP n a t≤fP n a r := Finset.sum_le_sum fun k hk => by
  --> ⊢ pc a k * ze a k ^ n * rexp (-ze a k * t) ≤ pc a k * ze a k ^ n * rexp (-ze a k * r)
  obtain ⟨u,v⟩ := F.2.2.1 a h k (Finset.mem_range.1 hk)
  --> u : 0 ≤ pc a k;  v : 0 ≤ ze a k
  exact mul_le_mul_of_nonneg_left (exp_le_exp.2 (by nlinarith)) (by positivity)
lemma fP0 {a} (h : a<11) (n r) : 0≤fP n a r := Finset.sum_nonneg fun k hk => by
  --> ⊢ 0 ≤ pc a k * ze a k ^ n * rexp (-ze a k * r)
  obtain ⟨u,v⟩ := F.2.2.1 a h k (Finset.mem_range.1 hk)
  --> u : 0 ≤ pc a k;  v : 0 ≤ ze a k
  positivity
lemma fUm {a s} (h : a<11) (hs : s<40) (g) {r t} (p : 0≤r) (e : r≤t) : fU g s a t≤fU g s a r := Finset.sum_le_sum fun k hk => by
  --> ⊢ (if 0 < g * gc a k then g * gc a k * KK (sv s + gs a k) (t ^ 2) else 0) ≤ if 0 < g * gc a k then g * gc a k * KK (sv s + gs a k) (r ^ 2) else 0
  have := add_pos (F.2.2.2.2.1 s hs) (F.2.1 a h k (Finset.mem_range.1 hk))
  --> this : 0 < sv s + gs a k
  split_ifs with c
  --> c : 0 < g * gc a k
  --> ⊢ g * gc a k * KK (sv s + gs a k) (t ^ 2) ≤ g * gc a k * KK (sv s + gs a k) (r ^ 2)
  · rw [KKe,KKe]; refine mul_le_mul_of_nonneg_left (mul_le_mul_of_nonneg_left ?_ (by positivity)) c.le
    --> ⊢ boys 0 (t ^ 2 / (sv s + gs a k)) ≤ boys 0 (r ^ 2 / (sv s + gs a k))
    refine intervalIntegral.integral_mono zero_le_one (Continuous.intervalIntegrable (by fun_prop) _ _) (Continuous.intervalIntegrable (by fun_prop) _ _) fun u => ?_
    --> u : ℝ
    --> ⊢ u ^ (2 * 0) * rexp (-(t ^ 2 / (sv s + gs a k)) * u ^ 2) ≤ u ^ (2 * 0) * rexp (-(r ^ 2 / (sv s + gs a k)) * u ^ 2)
    simp only [mul_zero,pow_zero,one_mul]; /-> ⊢ rexp (-(t ^ 2 / (sv s + gs a k)) * u ^ 2) ≤ rexp (-(r ^ 2 / (sv s + gs a k)) * u ^ 2) -/ gcongr
  --> c : ¬0 < g * gc a k  ⊢ 0 ≤ 0
  · rfl
lemma fU0 {a s} (h : a<11) (hs : s<40) (g r) : 0≤fU g s a r := Finset.sum_nonneg fun k hk => by
  --> ⊢ 0 ≤ if 0 < g * gc a k then g * gc a k * KK (sv s + gs a k) (r ^ 2) else 0
  have := add_pos (F.2.2.2.2.1 s hs) (F.2.1 a h k (Finset.mem_range.1 hk))
  --> this : 0 < sv s + gs a k
  split_ifs with c
  --> c : 0 < g * gc a k  ⊢ 0 ≤ g * gc a k * KK (sv s + gs a k) (r ^ 2)
  exacts [(mul_pos c (Kp this _)).le,le_rfl]
lemma phl (y) : pc 7 0≤ph y := by
  rw [← phe]
  --> ⊢ pc 7 0 ≤ ∑ a ∈ range 11, fP 0 a (rd y a)
  refine le_trans ?_ (Finset.single_le_sum (a := 7) (fun a h => fP0 F (Finset.mem_range.1 h) _ _) (by simp))
  --> ⊢ pc 7 0 ≤ fP 0 7 (rd y 7)
  refine le_trans ?_ (Finset.single_le_sum (a := 0) (fun k h => ?_) (by simp))
  --> ⊢ pc 7 0 ≤ pc 7 0 * ze 7 0 ^ 0 * rexp (-ze 7 0 * rd y 7)
  · simp [F.2.2.2.1.2]
  --> k : ℕ;  h : k ∈ range 10  ⊢ 0 ≤ pc 7 k * ze 7 k ^ 0 * rexp (-ze 7 k * rd y 7)
  obtain ⟨u,v⟩ := F.2.2.1 7 (by simp) k (Finset.mem_range.1 h)
  --> u : 0 ≤ pc 7 k;  v : 0 ≤ ze 7 k
  positivity
lemma php (y) : 0<ph y := F.2.2.2.1.1.trans_le (phl F y)
lemma valok {s o l w p q i j r L W P} (ho : o<11) (hs : s<40) (v : 0<Numerics.val s o l w p q i j) (r0 : 0<r) (a : rr i≤r) (b : r≤rr j) (hl : l≤L) (hw : w≤W) (hp : p≤P) (hq : P≤q) :
    0 ≤ L+(fP 1 o r/r-fP 2 o r/2)+(W+(fU 1 s o r-fU (-1) s o r-ZZ o/r))*(P+fP 0 o r) ∨ P+fP 0 o r<0 := by
  refine (le_or_gt 0 (P+fP 0 o r)).imp_left fun p0 => ?_
  --> p0 : 0 ≤ P + fP 0 o r
  --> ⊢ 0 ≤ L + (fP 1 o r / r - fP 2 o r / 2) + (W + (fU 1 s o r - fU (-1) s o r - ↑(ZZ o) / r)) * (P + fP 0 o r)
  have p1 := add_le_add hp (fPm F ho 0 b)
  --> p1 : p + fP 0 o (rr j) ≤ P + fP 0 o r
  have p2 := add_le_add hq (fPm F ho 0 a)
  --> p2 : P + fP 0 o r ≤ q + fP 0 o (rr i)
  have w1 := sub_le_sub (add_le_add hw (fUm F ho hs 1 r0.le b)) (fUm F ho hs (-1) (by unfold rr; positivity) a)
  --> w1 : w + fU 1 s o (rr j) - fU (-1) s o (rr i) ≤ W + fU 1 s o r - fU (-1) s o r
  have mn (c) {x y z : ℝ} (a : x≤y) (b : y≤z) : min (c*x) (c*z)≤c*y := by
    rcases le_total 0 c with h|h
    --> h : 0 ≤ c
    exacts [min_le_of_left_le (mul_le_mul_of_nonneg_left a h),min_le_of_right_le (mul_le_mul_of_nonpos_left b h)]
  have R := add_le_add (sub_le_sub hl (div_le_div_of_nonneg_right (fPm F ho 2 a) zero_le_two)) ((mn _ p1 p2).trans (mul_le_mul_of_nonneg_right w1 p0))
  --> R : l - fP 2 o (rr i) / 2 + min ((w + fU 1 s o (rr j) - fU (-1) s o (rr i)) * (p + fP 0 o (rr j))) ((w + fU 1 s o (rr j) - fU (-1) s o (rr i)) * (q + fP 0 o (rr i))) ≤ L - fP 2 o r / 2 + (W + fU 1 s o r - fU (-1) s o r) * (P + fP 0 o r)
  have T := add_le_add (sub_le_sub (fPm F ho 1 b) (mul_le_mul_of_nonneg_left p2 (ZZ o).cast_nonneg)) ((mn _ a b).trans (mul_le_mul_of_nonneg_right R r0.le))
  refine (div_nonneg (v.le.trans T) r0.le).trans_eq ?_
  --> ⊢ (fP 1 o r - ↑(ZZ o) * (P + fP 0 o r) + (L - fP 2 o r / 2 + (W + fU 1 s o r - fU (-1) s o r) * (P + fP 0 o r)) * r) / r = …
  field_simp; /-> ⊢ (fP 1 o r - ↑(ZZ o) * (P + fP 0 o r)) * 2 + (L * 2 - fP 2 o r + (P + fP 0 o r) * 2 * (W + fU 1 s o r - fU (-1) s o r)) * r = L * 2 * r + (fP 1 o r * 2 - fP 2 o r * r) + (P + fP 0 o r) * 2 * (W * r + (r * (fU 1 s o r - fU (-1) s o r) - ↑(ZZ o))) -/ ring
lemma cellok {v : Space} {x y z h s o} (p : ∀ a, 0<rd v a) (I : In (v 0) x h) (J : In (v 1) y h) (L : In (v 2) z h) (c : cell x y z h s o=1) : s<40 ∧ Good s v := by
  unfold cell at c
  extract_lets lo hi at c
  --> lo hi : ℕ → ℕ
  split_ifs at c with u
  --> u : s < 40 ∧ o < 11 ∧ (∑ a ∈ range 11, if Q (lo a) ≤ ql x y z h a ∧ qh x y z h a ≤ Q (hi a) ∧ (a = o ∨ 0 < Q (lo a)) then 0 else 1) = 0
  --> c : rad 20 s o (∑ a ∈ range 11, if a = o then 0 else tL a (hi a) - tM a (lo a)) ((∑ a ∈ range 11, if a = o then 0 else tU s a (hi a) - tV s a (lo a) - tZ a (lo a)) - se s) (∑ a ∈ range 11, if a = o then 0 else tP a (hi a) 0) (∑ a ∈ range 11, if a = o then 0 else tP a (lo a) 0) (lo o) (hi o) = 1
  obtain ⟨hs,ho,u⟩ := u
  --> hs : s < 40;  ho : o < 11
  --> u : (∑ a ∈ range 11, if Q (lo a) ≤ ql x y z h a ∧ qh x y z h a ≤ Q (hi a) ∧ (a = o ∨ 0 < Q (lo a)) then 0 else 1) = 0
  have B (a) (ha : a<11) : rr (lo a)≤rd v a ∧ rd v a≤rr (hi a) ∧ (a≠o → 0<rr (lo a)) := by
    have e := Finset.sum_eq_zero_iff.1 u a (Finset.mem_range.2 ha)
    --> e : (if Q (lo a) ≤ ql x y z h a ∧ qh x y z h a ≤ Q (hi a) ∧ (a = o ∨ 0 < Q (lo a)) then 0 else 1) = 0
    split_ifs at e with k
    --> k : Q (lo a) ≤ ql x y z h a ∧ qh x y z h a ≤ Q (hi a) ∧ (a = o ∨ 0 < Q (lo a));  e : 0 = 0
    have k1 := (Nat.cast_le (α := ℝ)).2 k.1
    --> k1 : ↑(Q (lo a)) ≤ ↑(ql x y z h a)
    have k2 := (Nat.cast_le (α := ℝ)).2 k.2.1
    --> k2 : ↑(qh x y z h a) ≤ ↑(Q (hi a))
    simp only [ql,qh,Nat.cast_add] at k1 k2
    --> k1 : ↑(Q (lo a)) ≤ ↑(dl x h (cn a 0)) + ↑(dl y h (cn a 1)) + ↑(dl z h (cn a 2))
    --> k2 : ↑(dh x h (cn a 0)) + ↑(dh y h (cn a 1)) + ↑(dh z h (cn a 2)) ≤ ↑(Q (hi a))
    have n : rd v a^2=(v 0-cp a 0)^2+(v 1-cp a 1)^2+(v 2-cp a 2)^2 := n3 _
    have := p a
    --> this : 0 < rd v a
    unfold rr
    --> ⊢ √↑(Q (lo a)) / 128000 ≤ rd v a ∧ rd v a ≤ √↑(Q (hi a)) / 128000 ∧ (a ≠ o → 0 < √↑(Q (lo a)) / 128000)
    refine ⟨?_,?_,fun n => ?_⟩
    --> ⊢ √↑(Q (lo a)) / 128000 ≤ rd v a
    · rw [div_le_iff₀ (by simp),sqrt_le_left (by positivity)]; /-> ⊢ ↑(Q (lo a)) ≤ (rd v a * 128000) ^ 2 -/ linarith only [n,k1,(I.d a 0).1,(J.d a 1).1,(L.d a 2).1]
    --> ⊢ rd v a ≤ √↑(Q (hi a)) / 128000
    · rw [le_div_iff₀ (by simp)]; apply le_sqrt_of_sq_le; /-> ⊢ (rd v a * 128000) ^ 2 ≤ ↑(Q (hi a)) -/ linarith only [n,k2,(I.d a 0).2,(J.d a 1).2,(L.d a 2).2]
    --> n : a ≠ o  ⊢ 0 < √↑(Q (lo a)) / 128000
    · have := k.2.2.resolve_left n; /-> this : 0 < Q (lo a) -/ positivity
  obtain ⟨i,j,e,a,b⟩ := radok _ _ _ c (B o ho).1 (B o ho).2.1
  --> i j : ℕ
  --> e : 0 < val s o (∑ a ∈ range 11, if a = o then 0 else tL a (hi a) - tM a (lo a)) ((∑ a ∈ range 11, if a = o then 0 else tU s a (hi a) - tV s a (lo a) - tZ a (lo a)) - se s) (∑ a ∈ range 11, if a = o then 0 else tP a (hi a) 0) (∑ a ∈ range 11, if a = o then 0 else tP a (lo a) 0) i j
  --> a : rr i ≤ rd v o;  b : rd v o ≤ rr j
  have S {f g : ℕ → ℝ} (h : ∀ a<11, rr (lo a)≤rd v a → rd v a≤rr (hi a) → 0<rr (lo a) → f a≤g a) : (∑ a ∈ range 11, if a=o then 0 else f a) ≤ ∑ a ∈ range 11, if a=o then 0 else g a := Finset.sum_le_sum fun a ha => by
    --> I : In (v.ofLp 0) x h✝;  J : In (v.ofLp 1) y h✝;  L : In (v.ofLp 2) z h✝
    --> u : (∑ a ∈ range 11, if Q (lo a) ≤ ql x y z h✝ a ∧ qh x y z h✝ a ≤ Q (hi a) ∧ (a = o ∨ 0 < Q (lo a)) then 0 else 1) = 0
    --> f g : ℕ → ℝ;  h : ∀ a < 11, rr (lo a) ≤ rd v a → rd v a ≤ rr (hi a) → 0 < rr (lo a) → f a ≤ g a
    --> a : ℕ;  ha : a ∈ range 11  ⊢ (if a = o then 0 else f a) ≤ if a = o then 0 else g a
    rw [Finset.mem_range] at ha
    --> ha : a < 11
    split_ifs with n
    --> n : a = o  ⊢ 0 ≤ 0
    exacts [le_rfl,h a ha (B a ha).1 (B a ha).2.1 ((B a ha).2.2 n)]
  have := valok F ho hs e (p o) a b
    (S (g := LL v) fun a h l u z => sub_le_sub (div_le_div₀ (fP0 F h _ _) (fPm F h 1 u) (p a) u) (div_le_div_of_nonneg_right (fPm F h 2 l) zero_le_two))
    (sub_le_sub_right (S (g := WW s v) fun a h l u z => sub_le_sub (sub_le_sub (fUm F h hs 1 (p a).le u) (fUm F h hs (-1) z.le l)) (div_le_div_of_nonneg_left (ZZ a).cast_nonneg z l)) _)
    (S (g := fun a => fP 0 a (rd v a)) fun a h l u z => fPm F h 0 u) (S (f := fun a => fP 0 a (rd v a)) fun a h l u z => fPm F h 0 l)
  --> this : 0 ≤ (∑ a ∈ range 11, if a = o then 0 else LL v a) + (fP 1 o (rd v o) / rd v o - fP 2 o (rd v o) / 2) + ((∑ a ∈ range 11, if a = o then 0 else WW s v a) - se s + (fU 1 s o (rd v o) - fU (-1) s o (rd v o) - ↑(ZZ o) / rd v o)) * ((∑ a ∈ range 11, if a = o then 0 else fP 0 a (rd v a)) + fP 0 o (rd v o)) ∨ (∑ a ∈ range 11, if a = o then 0 else fP 0 a (rd v a)) + fP 0 o (rd v o) < 0
  have q := php F v
  --> q : 0 < ph v
  rw [← phe,spl ho] at q
  --> q : 0 < (∑ a ∈ range 11, if a = o then 0 else fP 0 a (rd v a)) + fP 0 o (rd v o)
  refine ⟨hs,(this.resolve_right q.not_gt).trans_eq ?_⟩
  --> ⊢ (∑ a ∈ range 11, if a = o then 0 else LL v a) + (fP 1 o (rd v o) / rd v o - fP 2 o (rd v o) / 2) + ((∑ a ∈ range 11, if a = o then 0 else WW s v a) - se s + (fU 1 s o (rd v o) - fU (-1) s o (rd v o) - ↑(ZZ o) / rd v o)) * ((∑ a ∈ range 11, if a = o then 0 else fP 0 a (rd v a)) + fP 0 o (rd v o)) = ∑ a ∈ range 11, LL v a + (∑ a ∈ range 11, WW s v a - se s) * ∑ a ∈ range 11, fP 0 a (rd v a)
  rw [spl ho (LL v),spl ho (WW s v),spl ho (fun a => fP 0 a (rd v a)),LL,WW]; /-> ⊢ … = (∑ a ∈ range 11, if a = o then 0 else LL v a) + (fP 1 o (rd v o) / rd v o - fP 2 o (rd v o) / 2) + ((∑ a ∈ range 11, if a = o then 0 else WW s v a) + (fU 1 s o (rd v o) - fU (-1) s o (rd v o) - ↑(ZZ o) / rd v o) - se s) * ((∑ a ∈ range 11, if a = o then 0 else fP 0 a (rd v a)) + fP 0 o (rd v o)) -/ ring
lemma cubeok {v : Space} (p : ∀ a, 0<rd v a) (d : ℕ) : ∀ x y z, In (v 0) x (2^d) → In (v 1) y (2^d) → In (v 2) z (2^d) → cube d x y z=1 → ∃ s<40, Good s v := by
  induction d with
  --> ⊢ ∀ (x y z : ℕ), In (v.ofLp 0) x (2 ^ 0) → In (v.ofLp 1) y (2 ^ 0) → In (v.ofLp 2) z (2 ^ 0) → cube 0 x y z = 1 → ∃ s < 40, Good s v
  | zero => intro x y z _ _ _ h; rw [cube] at h; /-> x y z : ℕ;  a✝² : In (v.ofLp 0) x (2 ^ 0);  a✝¹ : In (v.ofLp 1) y (2 ^ 0);  a✝ : In (v.ofLp 2) z (2 ^ 0);  h : (if 0 = 0 then 0 else if leaf x y z (2 ^ 0) = 1 then 1 else if ∀ i < 8, cube (0 - 1) (x + i % 2 * 2 ^ (0 - 1)) (y + i / 2 % 2 * 2 ^ (0 - 1)) (z + i / 4 * 2 ^ (0 - 1)) = 1 then 1 else 0) = 1 -/ simp at h
  | succ d ih =>
    --> ih : ∀ (x y z : ℕ), In (v.ofLp 0) x (2 ^ d) → In (v.ofLp 1) y (2 ^ d) → In (v.ofLp 2) z (2 ^ d) → cube d x y z = 1 → ∃ s < 40, Good s v
    --> ⊢ ∀ (x y z : ℕ), In (v.ofLp 0) x (2 ^ (d + 1)) → In (v.ofLp 1) y (2 ^ (d + 1)) → In (v.ofLp 2) z (2 ^ (d + 1)) → cube (d + 1) x y z = 1 → ∃ s < 40, Good s v
    intro x y z I J L h
    --> x y z : ℕ;  I : In (v.ofLp 0) x (2 ^ (d + 1));  J : In (v.ofLp 1) y (2 ^ (d + 1))
    --> L : In (v.ofLp 2) z (2 ^ (d + 1));  h : cube (d + 1) x y z = 1
    rw [cube,if_neg (by omega)] at h
    --> h : (if leaf x y z (2 ^ (d + 1)) = 1 then 1 else if ∀ i < 8, cube (d + 1 - 1) (x + i % 2 * 2 ^ (d + 1 - 1)) (y + i / 2 % 2 * 2 ^ (d + 1 - 1)) (z + i / 4 * 2 ^ (d + 1 - 1)) = 1 then 1 else 0) = 1
    split_ifs at h with u w
    --> u : leaf x y z (2 ^ (d + 1)) = 1;  h : 1 = 1
    · exact ⟨_,cellok F p I J L u⟩
    --> u : ¬leaf x y z (2 ^ (d + 1)) = 1
    --> w : ∀ i < 8, cube (d + 1 - 1) (x + i % 2 * 2 ^ (d + 1 - 1)) (y + i / 2 % 2 * 2 ^ (d + 1 - 1)) (z + i / 4 * 2 ^ (d + 1 - 1)) = 1
    --> h : 1 = 1
    obtain ⟨a,ha,I⟩ := I.half
    --> a : ℕ;  ha : a < 2;  I : In (v.ofLp 0) (x + a * 2 ^ d) (2 ^ d)
    obtain ⟨b,hb,J⟩ := J.half
    --> b : ℕ;  hb : b < 2;  J : In (v.ofLp 1) (y + b * 2 ^ d) (2 ^ d)
    obtain ⟨c,hc,L⟩ := L.half
    --> c : ℕ;  hc : c < 2;  L : In (v.ofLp 2) (z + c * 2 ^ d) (2 ^ d)
    have := w (a+2*b+4*c) (by omega)
    --> this : cube (d + 1 - 1) (x + (a + 2 * b + 4 * c) % 2 * 2 ^ (d + 1 - 1)) (y + (a + 2 * b + 4 * c) / 2 % 2 * 2 ^ (d + 1 - 1)) (z + (a + 2 * b + 4 * c) / 4 * 2 ^ (d + 1 - 1)) = 1
    rw [show (a+2*b+4*c)%2=a by omega,show (a+2*b+4*c)/2%2=b by omega,show (a+2*b+4*c)/4=c by omega] at this
    --> this : cube (d + 1 - 1) (x + a * 2 ^ (d + 1 - 1)) (y + b * 2 ^ (d + 1 - 1)) (z + c * 2 ^ (d + 1 - 1)) = 1
    exact ih _ _ _ I J L this
lemma good {v : Space} (p : ∀ a, 0<rd v a) : ∃ s<40, Good s v := by
  obtain ⟨⟨f0,f1,f2,f3⟩,c,u,-⟩ := F.2.2.2.2.2.2.2.2.2
  --> f0 : 0 < rr far;  f1 : rr far < 125;  f2 : 0 ≤ wf;  f3 : ∑ a ∈ range 11, tM a far ≤ wf * pc 7 0
  --> c : ∀ a < 11, ∀ k < 3, |cp a k| < 5;  u : cube 25 0 0 0 = 1
  by_cases h : ∀ k, |v k|≤130
  --> h : ∀ (k : Fin 3), |v.ofLp k| ≤ 130
  · have I (k) : In (v k) 0 (2^25) := by have := abs_le.1 (h k); /-> this : -130 ≤ v.ofLp k ∧ v.ofLp k ≤ 130 -/ constructor <;> push_cast <;> linarith [this.1,this.2]
    exact cubeok F p 25 0 0 0 (I 0) (I 1) (I 2) u
  --> h : ¬∀ (k : Fin 3), |v.ofLp k| ≤ 130
  simp only [not_forall,not_le] at h
  --> h : ∃ x, 130 < |v.ofLp x|
  obtain ⟨k,h⟩ := h
  --> k : Fin 3;  h : 130 < |v.ofLp k|
  have r (a) (ha : a<11) : rr far≤rd v a := by
    have : |v k-cp a k|≤rd v a := PiLp.norm_apply_le (v-CP a) k
    linarith [c a ha k k.2,abs_sub_abs_le_abs_sub (v k) (cp a k)]
  have l : ∑ a ∈ range 11, -tM a far ≤ ∑ a ∈ range 11, LL v a := Finset.sum_le_sum fun a h => by
    --> a : ℕ;  h : a ∈ range 11  ⊢ -tM a far ≤ LL v a
    rw [Finset.mem_range] at h
    --> h : a < 11
    unfold tM tP LL
    --> ⊢ -(fP 2 a (rr far) / 2) ≤ fP 1 a (rd v a) / rd v a - fP 2 a (rd v a) / 2
    linarith only [fPm F h 2 (r a h),div_nonneg (fP0 F h 1 (rd v a)) (p a).le]
  have s : 39<40 := by simp
  have w : ∑ a ∈ range 11, -(tV 39 a far+tZ a far) ≤ ∑ a ∈ range 11, WW 39 v a := Finset.sum_le_sum fun a h => by
    --> a : ℕ;  h : a ∈ range 11  ⊢ -(tV 39 a far + tZ a far) ≤ WW 39 v a
    rw [Finset.mem_range] at h
    --> h : a < 11
    unfold tV tZ WW
    --> ⊢ -(fU (-1) 39 a (rr far) + ↑(ZZ a) / rr far) ≤ fU 1 39 a (rd v a) - fU (-1) 39 a (rd v a) - ↑(ZZ a) / rd v a
    linarith only [fUm F h s (-1) f0.le (r a h),fU0 F h s 1 (rd v a),div_le_div_of_nonneg_left (ZZ a).cast_nonneg f0 (r a h)]
  rw [Finset.sum_neg_distrib] at l w
  --> l : -∑ x ∈ range 11, tM x far ≤ ∑ a ∈ range 11, LL v a
  --> w : -∑ x ∈ range 11, (tV 39 x far + tZ x far) ≤ ∑ a ∈ range 11, WW 39 v a
  have w : wf≤∑ a ∈ range 11, WW 39 v a-se 39 := by unfold wf; /-> ⊢ -se 39 - ∑ a ∈ range 11, (tV 39 a far + tZ a far) ≤ ∑ a ∈ range 11, WW 39 v a - se 39 -/ linarith
  refine ⟨39,s,?_⟩
  --> ⊢ Good 39 v
  rw [Good,phe]
  --> ⊢ 0 ≤ ∑ a ∈ range 11, LL v a + (∑ a ∈ range 11, WW 39 v a - se 39) * ph v
  linarith [mul_le_mul w (phl F v) F.2.2.2.1.1.le (f2.trans w)]
lemma pointw (x : X) (p : ∀ i a, 0<rd (x i) a) (n : ∀ i j, i≠j → x i≠x j) : 16*mu-DD/2+en+∑ i, (∑ k, ph2 k (x i))/ph (x i)/2 ≤ V x := by
  choose s hs g using fun i => good F (p i)
  --> s : Fin 16 → ℕ;  hs : ∀ (i : Fin 16), s i < 40;  g : ∀ (i : Fin 16), Good (s i) (x i)
  have sp (i) := F.2.2.2.2.1 _ (hs i)
  --> sp : ∀ (i : Fin 16), 0 < sv (s i)
  let T := range 11 ×ˢ range 12
  let U (i) := ∑ q ∈ T, gc q.1 q.2*K (sv (s i)+gs q.1 q.2) (x i) (CP q.1)
  have pd := Kpd (Finset.univ.disjSum T) (Sum.elim (fun _ : Fin 16 => -1) fun q => gc q.1 q.2) (Sum.elim (fun i => sv (s i)) fun q => gs q.1 q.2) (Sum.elim x fun q => CP q.1) (by
    --> ⊢ ∀ p ∈ Finset.univ.disjSum T, 0 < Sum.elim (fun i => sv (s i)) (fun q => gs q.1 q.2) p
    rintro (i|q) h
    --> i : Fin 16;  h : Sum.inl i ∈ Finset.univ.disjSum T
    --> ⊢ 0 < Sum.elim (fun i => sv (s i)) (fun q => gs q.1 q.2) (Sum.inl i)
    · exact sp i
    --> q : ℕ × ℕ;  h : Sum.inr q ∈ Finset.univ.disjSum T
    --> ⊢ 0 < Sum.elim (fun i => sv (s i)) (fun q => gs q.1 q.2) (Sum.inr q)
    · simp [T] at h; /-> h : q.1 < 11 ∧ q.2 < 12 -/ exact F.2.1 _ h.1 _ h.2)
  --> pd : 0 ≤ ∑ p ∈ Finset.univ.disjSum T, Sum.elim (fun x => -1) (fun q => gc q.1 q.2) p * ∑ q ∈ Finset.univ.disjSum T, Sum.elim (fun x => -1) (fun q => gc q.1 q.2) q * K (Sum.elim (fun i => sv (s i)) (fun q => gs q.1 q.2) p + Sum.elim (fun i => sv (s i)) (fun q => gs q.1 q.2) q) (Sum.elim x (fun q => CP q.1) p) (Sum.elim x (fun q => CP q.1) q)
  simp only [Finset.sum_disjSum,Sum.elim_inl,Sum.elim_inr,mul_add,Finset.sum_add_distrib,neg_one_mul,Finset.sum_neg_distrib,mul_neg,neg_neg] at pd
  --> pd : 0 ≤ -(-∑ x_1, ∑ x_2, K (sv (s x_1) + sv (s x_2)) (x x_1) (x x_2) + ∑ x_1 ∈ T, gc x_1.1 x_1.2 * ∑ x_2, K (gs x_1.1 x_1.2 + sv (s x_2)) (CP x_1.1) (x x_2)) + (-∑ x_1, ∑ x_2 ∈ T, gc x_2.1 x_2.2 * K (sv (s x_1) + gs x_2.1 x_2.2) (x x_1) (CP x_2.1) + ∑ x ∈ T, gc x.1 x.2 * ∑ x_1 ∈ T, gc x_1.1 x_1.2 * K (gs x.1 x.2 + gs x_1.1 x_1.2) (CP x.1) (CP x_1.1))
  have e1 : ∑ q ∈ T, gc q.1 q.2*∑ i, K (gs q.1 q.2+sv (s i)) (CP q.1) (x i)=∑ i, U i := by
    simp only [Finset.mul_sum,U]; rw [Finset.sum_comm]; congr! 2; /-> x✝¹ : Fin 16;  a✝¹ : x✝¹ ∈ Finset.univ;  x✝ : ℕ × ℕ;  a✝ : x✝ ∈ T  ⊢ gc x✝.1 x✝.2 * K (gs x✝.1 x✝.2 + sv (s x✝¹)) (CP x✝.1) (x x✝¹) = gc x✝.1 x✝.2 * K (sv (s x✝¹) + gs x✝.1 x✝.2) (x x✝¹) (CP x✝.1) -/ rw [Ks,add_comm]
  have e2 : ∑ p ∈ T, gc p.1 p.2*∑ q ∈ T, gc q.1 q.2*K (gs p.1 p.2+gs q.1 q.2) (CP p.1) (CP q.1)=DD := by
    simp only [T,DD,Finset.sum_product,Finset.mul_sum,K,cde,mul_assoc]
  have e3 : ∑ i, ∑ q ∈ T, gc q.1 q.2*K (sv (s i)+gs q.1 q.2) (x i) (CP q.1)=∑ i, U i := rfl
  have one (i) : mu+(∑ k, ph2 k (x i))/ph (x i)/2+(∑ j, K (sv (s i)+sv (s j)) (x i) (x j))/2 ≤ U i+((∑ j, 1/‖x i-x j‖)/2-∑ a ∈ range 11, ZZ a*(1/‖x i-CP a‖)) := by
    have a : ∑ j, K (sv (s i)+sv (s j)) (x i) (x j) ≤ ∑ j, (1/‖x i-x j‖+if i=j then KK (sv (s i)+sv (s i)) 0 else 0) := Finset.sum_le_sum fun j _ => by
      --> j : Fin 16;  x✝ : j ∈ Finset.univ
      --> ⊢ K (sv (s i) + sv (s j)) (x i) (x j) ≤ 1 / ‖x i - x j‖ + if i = j then KK (sv (s i) + sv (s i)) 0 else 0
      split_ifs with h
      --> h : i = j  ⊢ K (sv (s i) + sv (s j)) (x i) (x j) ≤ 1 / ‖x i - x j‖ + KK (sv (s i) + sv (s i)) 0
      · simp [h,K]
      --> h : ¬i = j  ⊢ K (sv (s i) + sv (s j)) (x i) (x j) ≤ 1 / ‖x i - x j‖ + 0
      · simpa using Kle (add_pos (sp i) (sp j)) (n i j h)
    rw [Finset.sum_add_distrib,Finset.sum_ite_eq,if_pos (Finset.mem_univ _)] at a
    --> a : ∑ j, K (sv (s i) + sv (s j)) (x i) (x j) ≤ ∑ x_1, 1 / ‖x i - x x_1‖ + KK (sv (s i) + sv (s i)) 0
    have b : ∑ a ∈ range 11, WW (s i) (x i) a=U i-∑ a ∈ range 11, ZZ a*(1/‖x i-CP a‖) := by
      simp only [U,T,Finset.sum_product,WW,fU,← Finset.sum_sub_distrib,rd,K,mul_one_div,one_mul,neg_one_mul,neg_pos]
      --> ⊢ ∑ a ∈ range 11, (∑ x_1 ∈ range 12, ((if 0 < gc a x_1 then gc a x_1 * KK (sv (s i) + gs a x_1) (‖x i - CP a‖ ^ 2) else 0) - if gc a x_1 < 0 then -gc a x_1 * KK (sv (s i) + gs a x_1) (‖x i - CP a‖ ^ 2) else 0) - ↑(ZZ a) / ‖x i - CP a‖) = ∑ x_1 ∈ range 11, (∑ x_2 ∈ range 12, gc x_1 x_2 * KK (sv (s i) + gs x_1 x_2) (‖x i - CP x_1‖ ^ 2) - ↑(ZZ x_1) / ‖x i - CP x_1‖)
      refine Finset.sum_congr rfl fun a _ => congrArg (·-_) (Finset.sum_congr rfl fun k _ => ?_)
      --> a : ℕ;  x✝¹ : a ∈ range 11;  k : ℕ;  x✝ : k ∈ range 12
      --> ⊢ ((if 0 < gc a k then gc a k * KK (sv (s i) + gs a k) (‖x i - CP a‖ ^ 2) else 0) - if gc a k < 0 then -gc a k * KK (sv (s i) + gs a k) (‖x i - CP a‖ ^ 2) else 0) = gc a k * KK (sv (s i) + gs a k) (‖x i - CP a‖ ^ 2)
      rcases lt_trichotomy (gc a k) 0 with h|h|h
      --> h : gc a k < 0
      · simp [h,h.not_gt]
      --> h : gc a k = 0
      · simp [h]
      --> h : 0 < gc a k
      · simp [h,h.not_gt]
    have c : (∑ k, ph2 k (x i))/ph (x i) ≤ 2*(∑ a ∈ range 11, WW (s i) (x i) a-se (s i)) := by
      have := g i
      --> this : Good (s i) (x i)
      rw [Good,phe] at this
      --> this : 0 ≤ ∑ a ∈ range 11, LL (x i) a + (∑ a ∈ range 11, WW (s i) (x i) a - se (s i)) * ph (x i)
      rw [div_le_iff₀ (php F _),lap (p i)]; /-> ⊢ -2 * ∑ a ∈ range 11, LL (x i) a ≤ 2 * (∑ a ∈ range 11, WW (s i) (x i) a - se (s i)) * ph (x i) -/ linarith only [this]
    unfold se at c; /-> c : (∑ k, ph2 k (x i)) / ph (x i) ≤ 2 * (∑ a ∈ range 11, WW (s i) (x i) a - (KK (sv (s i) + sv (s i)) 0 / 2 + mu)) -/ linarith only [a,b,c]
  have := Finset.sum_le_sum (s := Finset.univ) fun i _ => one i
  --> this : ∑ i, (mu + (∑ k, ph2 k (x i)) / ph (x i) / 2 + (∑ j, K (sv (s i) + sv (s j)) (x i) (x j)) / 2) ≤ ∑ i, (U i + ((∑ j, 1 / ‖x i - x j‖) / 2 - ∑ a ∈ range 11, ↑(ZZ a) * (1 / ‖x i - CP a‖)))
  simp only [V,Finset.sum_add_distrib,← Finset.sum_div,Finset.sum_const,Finset.card_fin,nsmul_eq_mul,Nat.cast_ofNat] at this ⊢
  --> this : 16 * mu + (∑ i, (∑ k, ph2 k (x i)) / ph (x i)) / 2 + (∑ i, ∑ j, K (sv (s i) + sv (s j)) (x i) (x j)) / 2 ≤ ∑ x, U x + ∑ x_1, ((∑ j, 1 / ‖x x_1 - x j‖) / 2 - ∑ a ∈ range 11, ↑(ZZ a) * (1 / ‖x x_1 - CP a‖))
  --> ⊢ 16 * mu - DD / 2 + en + (∑ i, (∑ k, ph2 k (x i)) / ph (x i)) / 2 ≤ ∑ i, ((∑ j, 1 / ‖x i - x j‖) / 2 - ∑ a ∈ range 11, ↑(ZZ a) * (1 / ‖x i - CP a‖)) + en
  linarith only [this,pd,e1,e2,e3]
lemma nuce : nuclei=(List.range 7).map fun a => ((ZZ a:ℝ),CP a) := by
  have h := F.1
  have e (a) : CP a = !₂[cp a 0,cp a 1,cp a 2] := by ext k; /-> k : Fin 3  ⊢ (CP a).ofLp k = !₂[cp a 0, cp a 1, cp a 2].ofLp k -/ fin_cases k <;> rfl
  simp only [show List.range 7=[0,1,2,3,4,5,6] from rfl,List.map,e,cp,h,nuclei]
  norm_num
lemma pote (x) : particles.potential x=V x := by
  have c (i : Fin 16) : (![-1,-1,-1,-1,-1,-1,-1,-1,-1,-1,-1,-1,-1,-1,-1,-1] : Fin 16 → ℝ) i = -1 := by fin_cases i <;> rfl
  have l : List.range 7=[0,1,2,3,4,5,6] := rfl
  have a : nuclearRepulsion nuclei=en := by
    simp only [nuce F,l,List.map,nuclearRepulsion,List.sum_cons,List.sum_nil,en,← cde,sqrt_sq (norm_nonneg _),Finset.sum_range_succ,Finset.sum_range_zero]; ring
  have b (y : Space) : (nuclei.map fun n => -1*n.1/‖y-n.2‖).sum = -∑ a ∈ range 11, ZZ a*(1/‖y-CP a‖) := by
    have h := F.1
    simp only [nuce F,l,List.map,List.sum_cons,List.sum_nil,Finset.sum_range_succ,Finset.sum_range_zero,h]; push_cast; ring
  have d : ∑ i, ∑ j, 1/‖x i-x j‖=(∑ i, ∑ j, if j < i then 1/‖x i-x j‖ else 0)+∑ j, ∑ i, if j < i then 1/‖x i-x j‖ else 0 := by
    simp only [← Finset.sum_add_distrib]
    --> ⊢ ∑ i, ∑ j, 1 / ‖x i - x j‖ = ∑ x_1, ∑ x_2, ((if x_2 < x_1 then 1 / ‖x x_1 - x x_2‖ else 0) + if x_1 < x_2 then 1 / ‖x x_2 - x x_1‖ else 0)
    refine Finset.sum_congr rfl fun i _ => Finset.sum_congr rfl fun j _ => ?_
    --> i : Fin 16;  x✝¹ : i ∈ Finset.univ;  j : Fin 16;  x✝ : j ∈ Finset.univ
    --> ⊢ 1 / ‖x i - x j‖ = (if j < i then 1 / ‖x i - x j‖ else 0) + if i < j then 1 / ‖x j - x i‖ else 0
    rcases lt_trichotomy i j with h|h|h
    --> h : i < j
    · simp [h,h.not_gt,norm_sub_rev]
    --> h : i = j
    · simp [h]
    --> h : j < i
    · simp [h,h.not_gt]
  rw [Finset.sum_comm (f := fun j i => if j < i then 1/‖x i-x j‖ else 0)] at d
  --> d : ∑ i, ∑ j, 1 / ‖x i - x j‖ = … + ∑ y, ∑ x_1, if x_1 < y then 1 / ‖x y - x x_1‖ else 0
  simp only [← Finset.sum_filter,Finset.filter_gt_eq_Iio] at d
  --> d : ∑ i, ∑ j, 1 / ‖x i - x j‖ = ∑ x_1, ∑ x_2 < x_1, 1 / ‖x x_1 - x x_2‖ + ∑ x_1, ∑ x_2 < x_1, 1 / ‖x x_1 - x x_2‖
  simp only [particles,moving,c,a,b]
  --> ⊢ ∑ x_1, (∑ x_2 < x_1, -1 * -1 / ‖x x_1 - x x_2‖ + -∑ a ∈ range 11, ↑(ZZ a) * (1 / ‖x x_1 - CP a‖)) + en = V x
  simp only [V,Finset.sum_add_distrib,Finset.sum_sub_distrib,Finset.sum_neg_distrib,← Finset.sum_div,d,neg_mul_neg,mul_one]; /-> ⊢ ∑ x_1, ∑ x_2 < x_1, 1 / ‖x x_1 - x x_2‖ + -∑ x_1, … + en = (∑ x_1, ∑ x_2 < x_1, 1 / ‖x x_1 - x x_2‖ + ∑ x_1, ∑ x_2 < x_1, 1 / ‖x x_1 - x x_2‖) / 2 - ∑ x_1, ∑ a ∈ range 11, ↑(ZZ a) * (1 / ‖x x_1 - CP a‖) + en -/ ring
lemma ene (f) : particles.energy f=∫ x, (kin f x+V x*f x^2) := by
  have m (i) : particles.mass i=1 := by fin_cases i <;> rfl
  simp only [Particles.energy,kinetic,m,mul_one,pote F,kin,ev,e3]
end
theorem main : Facts → Claim (-172.3346) ∧ ¬Claim (-135.53763) := by
  intro F
  --> F : Facts
  obtain ⟨hs,hn,u,l,-⟩ := F.2.2.2.2.2
  --> hs : ∀ a < 58, 0 < bs a;  hn : ∀ i < 16, 0 < nm i
  --> u : ∑ i ∈ range 16, ek i + (∑ i ∈ range 16, ((∑ j ∈ range 16, if i = j then 0 else ee i j) / 2 - ∑ c ∈ range 11, ↑(ZZ c) * ea i c) + en) < -135.53763
  --> l : -172.3346 ≤ 16 * mu - DD / 2 + en
  have lb : ∀ e ∈ particles.energy '' {f | particles.IsState f}, 16*mu-DD/2+en ≤ e := by
    rintro _ ⟨f,h,rfl⟩
    --> f : (Fin 16 → Space) → ℝ;  h : f ∈ {f | particles.IsState f}
    --> ⊢ 16 * mu - DD / 2 + en ≤ particles.energy f
    rw [ene F]
    --> ⊢ 16 * mu - DD / 2 + en ≤ ∫ (x : X), kin f x + V x * f x ^ 2
    refine lower (php F) ?_ h.1 h.2.1 h.2.2.2
    --> ⊢ ∀ᵐ (x : X), 16 * mu - DD / 2 + en + ∑ i, (∑ k, ph2 k (x i)) / ph (x i) / 2 ≤ V x
    have n : ∀ᵐ x : X, ∀ i j, i≠j → x i≠x j := ae_all_iff.2 fun i => ae_all_iff.2 fun j => eventually_imp_distrib_left.2 aeP
    filter_upwards [n,ae_all_iff.2 fun i => ae_all_iff.2 fun a => aeA i (CP a)] with x n p
    --> x : X;  n : ∀ (i j : Fin 16), i ≠ j → x i ≠ x j;  p : ∀ (i : Fin 16) (i_1 : ℕ), x i ≠ CP i_1
    exact pointw F x (fun i a => norm_sub_pos_iff.2 (p i a)) n
  have ub {b} (h : ∀ f, particles.IsState f → b≤particles.energy f) := (_root_.upper (fun a h => hs a (Finset.mem_range.1 h)) hn (b := b) fun f a c s n => by
    --> b : ℝ;  h : ∀ (f : (Fin 16 → Space) → ℝ), particles.IsState f → b ≤ particles.energy f;  f : X → ℝ
    --> a : Sm f;  c : HasCompactSupport f;  s : Sy f;  n : ∫ (x : X), f x ^ 2 = 1
    --> ⊢ b ≤ ∫ (x : X), kin f x + V x * f x ^ 2
    rw [← ene F]
    --> ⊢ b ≤ particles.energy f
    refine h f ⟨a,c,fun i j _ _ x => ?_,n⟩
    --> i j : Fin 16;  x✝¹ : i ≠ j
    --> x✝ : ![0, 0, 0, 0, 0, 0, 0, 0, 0, 0, 0, 0, 0, 0, 0, 0] i = ![0, 0, 0, 0, 0, 0, 0, 0, 0, 0, 0, 0, 0, 0, 0, 0] j
    --> x : Fin 16 → Space
    --> ⊢ f (x ∘ ⇑(Equiv.swap i j)) = if ![0, 0, 0, 0, 0, 0, 0, 0, 0, 0, 0, 0, 0, 0, 0, 0] i ∈ [0] then f x else -f x
    rw [s,if_pos (by clear * - i; revert i; decide)]).trans_lt u
  --> ub : ∀ {b : ℝ}, (∀ (f : (Fin 16 → Space) → ℝ), particles.IsState f → b ≤ particles.energy f) → b < -135.53763
  constructor
  --> ⊢ Claim (-172.3346)
  · refine l.trans (le_csInf ?_ lb)
    --> ⊢ (particles.energy '' {ψ | particles.IsState ψ}).Nonempty
    by_contra e
    --> e : ¬(particles.energy '' {ψ | particles.IsState ψ}).Nonempty  ⊢ False
    have := ub (b := 0) fun f h => (e ⟨_,f,h,rfl⟩).elim
    --> this : 0 < -135.53763
    norm_num at this
  --> ⊢ ¬Claim (-135.53763)
  · exact not_le.2 (ub fun f h => csInf_le ⟨_,lb⟩ ⟨f,h,rfl⟩)
```
